# Energy of the ion CH₇BN⁺ (SMILES CB[NH3+]): bounds proved in Lean

## Problem

I want rigorous lower and upper bounds on the ground-state energy of the ion CH₇BN⁺ (SMILES CB[NH3+]), in hartree. It has 24 electrons, whose total spin is free. The Hamiltonian is the nonrelativistic Coulomb one, with fixed point nuclei, and the energy includes their repulsion. The Lean file below gives their positions in bohr.

## Result

The exact value is between -135.394604 and -120.911452. The bounds differ by 11% of the size of the lower one.

## The claim in Lean 4

```lean
import Mathlib

open MeasureTheory

abbrev Space := EuclideanSpace ℝ (Fin 3)

/-- `N` quantum particles: their masses, their potential energy, and a condition on their wave function. -/
structure Particles (N : ℕ) where
  mass : Fin N → ℝ
  potential : (Fin N → Space) → ℝ
  Allowed : ((Fin N → Space) → ℝ) → Prop

def Particles.IsState {N : ℕ} (S : Particles N) (ψ : (Fin N → Space) → ℝ) : Prop :=
  ContDiff ℝ (⊤ : ℕ∞) ψ ∧ HasCompactSupport ψ ∧ S.Allowed ψ ∧ ∫ x, ψ x ^ 2 = 1

noncomputable def kinetic {N : ℕ} (mass : Fin N → ℝ) (ψ : (Fin N → Space) → ℝ)
    (x : Fin N → Space) : ℝ :=
  ∑ i, ∑ k, fderiv ℝ ψ x (Pi.single i (EuclideanSpace.single k 1)) ^ 2 / (2 * mass i)

noncomputable def Particles.energy {N : ℕ} (S : Particles N) (ψ : (Fin N → Space) → ℝ) : ℝ :=
  ∫ x, (kinetic S.mass ψ x + S.potential x * ψ x ^ 2)

noncomputable def Particles.groundEnergy {N : ℕ} (S : Particles N) : ℝ :=
  sInf (S.energy '' {ψ | S.IsState ψ})

/-- The Pauli principle for electrons, of which the first `up` have spin up and the rest spin down. -/
def Pauli {N : ℕ} (up : ℕ) (ψ : (Fin N → Space) → ℝ) : Prop :=
  ∀ i j : Fin N, i ≠ j → (i.val < up ↔ j.val < up) → ∀ x, ψ (x ∘ Equiv.swap i j) = -ψ x

/-- The Coulomb energy of electrons at `x`, among nuclei given as (charge, position). -/
noncomputable def coulomb {N : ℕ} (nuclei : List (ℝ × Space)) (x : Fin N → Space) : ℝ :=
  ∑ i, ((∑ j ∈ Finset.Iio i, 1 / ‖x i - x j‖) - (nuclei.map fun n => n.1 / ‖x i - n.2‖).sum)

/-- The Coulomb repulsion of the nuclei, with each pair counted once. -/
noncomputable def nuclearRepulsion : List (ℝ × Space) → ℝ
  | [] => 0
  | n :: rest => (rest.map fun m => n.1 * m.1 / ‖n.2 - m.2‖).sum + nuclearRepulsion rest

/-- `N` electrons, `up` of them with spin up, among fixed nuclei. -/
noncomputable def molecule (N up : ℕ) (nuclei : List (ℝ × Space)) : Particles N where
  mass _ := 1
  potential x := coulomb nuclei x + nuclearRepulsion nuclei
  Allowed := Pauli up

/-- The same particles, with a further condition on their wave function. -/
def Particles.restrict {N : ℕ} (S : Particles N) (P : ((Fin N → Space) → ℝ) → Prop) : Particles N :=
  { S with Allowed := fun ψ => S.Allowed ψ ∧ P ψ }

/-- The same particles, with `V` added to their potential energy. -/
def Particles.perturb {N : ℕ} (S : Particles N) (V : (Fin N → Space) → ℝ) : Particles N :=
  { S with potential := fun x => S.potential x + V x }

/-- The energy levels, by the min-max principle. They are counted from 0, with multiplicity. -/
noncomputable def Particles.level {N : ℕ} (S : Particles N) (k : ℕ) : ℝ :=
  sInf {E | ∃ ψ : Fin (k + 1) → (Fin N → Space) → ℝ, ∀ c : Fin (k + 1) → ℝ, ∑ a, c a ^ 2 = 1 →
    S.IsState (∑ a, c a • ψ a) ∧ S.energy (∑ a, c a • ψ a) ≤ E}

noncomputable def mean {N : ℕ} (f ψ : (Fin N → Space) → ℝ) : ℝ :=
  ∫ x, f x * ψ x ^ 2

/-- The value of `A` in the ground state, or its least value if there are several: the lower limit of
`A ψ` as the energy of `ψ` tends to the lowest. -/
noncomputable def Particles.groundValue {N : ℕ} (S : Particles N) (A : ((Fin N → Space) → ℝ) → ℝ) : ℝ :=
  sSup {a | ∃ ε > 0, ∀ ψ, S.IsState ψ → S.energy ψ ≤ S.groundEnergy + ε → a ≤ A ψ}

noncomputable def nuclei : List (ℝ × Space) :=
  [(6, !₂[0.369, -2.591, 0]), (5, !₂[-1.098, -0.098, 0]), (7, !₂[0.359, 2.408, 0]),
   (1, !₂[2.418, -2.453, 0]), (1, !₂[-0.188, -3.768, -1.604]), (1, !₂[-0.188, -3.768, 1.604]),
   (1, !₂[-3.293, 0.081, 0]), (1, !₂[-0.132, 3.459, 1.554]), (1, !₂[-0.132, 3.459, -1.554]),
   (1, !₂[2.282, 2.169, 0])]

noncomputable def quantity : ℝ :=
  (molecule 24 12 nuclei).groundEnergy

def Claim (bound : ℝ) : Prop :=
  bound ≤ quantity
```

## Numerical facts

These assertions were checked in ball arithmetic. The proof assumes them, as the proposition `Facts` about exact real numbers, with their definitions in the namespace `Numerics`. A body of `...` stands for an array in the certificate.

```python
bits=64
def nb() -> Nat: ...
def nh() -> Nat: ...
def nW() -> Nat: ...
def nw() -> Nat: ...
def ng() -> Nat: ...
def nX() -> Nat: ...
def nA() -> Nat: ...
def nI() -> Nat: ...
def nG() -> Nat: ...
def wn(i: Nat) -> Nat: ...
def pm(i: Nat) -> Nat: ...
def pinv(i: Nat) -> Nat: ...
def ax(i: Nat) -> Nat: ...
def lo(i: Nat, j: Nat) -> Nat: ...
def hi(i: Nat, j: Nat) -> Nat: ...
def ba(i: Nat) -> Real: ...
def bc(i: Nat, j: Nat) -> Real: ...
def wa(i: Nat) -> Real: ...
def wv(i: Nat) -> Real: ...
def ws(i: Nat) -> Real: ...
def ww(i: Nat) -> Real: ...
def ts(i: Nat, j: Nat) -> Real: ...
def qq(i: Nat, j: Nat) -> Real: ...
def ma(i: Nat) -> Real: ...
def mb(i: Nat) -> Real: ...
def cc(i: Nat) -> Real: ...
def eta(i: Nat) -> Real: ...
def Wc(i: Nat) -> Real: ...
def tau() -> Real: ...
def gr(i: Nat) -> Real: ...
def gw(i: Nat) -> Real: ...
def gs(i: Nat) -> Real: ...
def ep() -> Real: ...
def cz() -> Real: ...
def ka() -> Real: ...
def XX(i: Nat, j: Nat) -> Real: ...
def bw(i: Nat) -> Real: ...
def zz(i: Nat, j: Nat) -> Real: ...
def UR(i: Nat, j: Nat) -> Real: ...
def CL(i: Nat, j: Nat) -> Real: ...
def CH(i: Nat, j: Nat) -> Real: ...
@table(10,3)
def nuc(A: Nat, k: Nat) -> Real:
    return (0.369 if k==0 else -2.591 if k==1 else 0.0) if A==0 else (-1.098 if k==0 else -0.098 if k==1 else 0.0) if A==1 else (0.359 if k==0 else 2.408 if k==1 else 0.0) if A==2 else (2.418 if k==0 else -2.453 if k==1 else 0.0) if A==3 else (-0.188 if k==0 else -3.768 if k==1 else -1.604) if A==4 else (-0.188 if k==0 else -3.768 if k==1 else 1.604) if A==5 else (-3.293 if k==0 else 0.081 if k==1 else 0.0) if A==6 else (-0.132 if k==0 else 3.459 if k==1 else 1.554) if A==7 else (-0.132 if k==0 else 3.459 if k==1 else -1.554) if A==8 else (2.282 if k==0 else 2.169 if k==1 else 0.0)
def ZZ(A: Nat) -> Real:
    return real(6 if A==0 else 5 if A==1 else 7 if A==2 else 1)
def vol(a: Real) -> Real:
    return sqrt(pi/a)**3
def mix(a: Real, b: Real, x: Real, y: Real) -> Real:
    return (a*x+b*y)/(a+b)
def KK(a: Real, b: Real, d: Real) -> Real:
    return exp(-(a*b/(a+b))*d)
def ND(A: Nat, B: Nat) -> Real:
    return sum((nuc(A,k)-nuc(B,k))**2 for k in range(3))
assert all(0<ba(p) for p in range(nb()+nh()))
assert all(0<wa(j) and wn(j)<10 for j in range(nW()))
assert all(0<ws(k) and ws(0)<=ws(k) for k in range(nw()))
assert all(0<ts(A,j) for A in range(10) for j in range(4))
assert all(0<=ma(k) for k in range(9))
assert all(0<cc(a) for a in range(3))
assert all(0<eta(A) for A in range(10))
assert all(0<gs(l) for l in range(nG()))
th=(1-sum(eta(A) for A in range(10)))/2
assert 12<=nb() and gr(0)==0 and 0<ep() and ep()<th and 0<ka() and nA()<=nI()+1
assert all(0<gr(i+1) for i in range(ng()))
def low(w: Real, a: Real, i: Nat) -> Real:
    return w*exp(-a*gr(i)**2) if w<=0 else w*exp(-a*gr(i+1)**2) if i<ng() else w if a<=0 else 0
def iv(i: Nat) -> Real:
    return 1/gr(i+1) if i<ng() else 0
@table(10,4,nw())
def sw(A: Nat, j: Nat, k: Nat) -> Real:
    return qq(A,j)*(ww(k)*vol(ws(k)+ts(A,j)))
@table(10,4,nw())
def sa(A: Nat, j: Nat, k: Nat) -> Real:
    return pi**2/(ws(k)+ts(A,j))
assert all(0<=sum(low(ww(k),ws(k)-ws(0),i) for k in range(nw())) for i in range(ng()+1))
def ml(i: Nat) -> Real:
    return sum(low(mb(k),ma(k),i) for k in range(9))
assert all(0<ml(i) and exp(-3.5*gr(i)**2)/ml(i)<=iv(i)+tau()+sum(low(-(ww(k)*vol(ws(k))),pi**2/ws(k),i) for k in range(nw())) for i in range(ng()+1))
assert all(1/((th-ep())*(4*pi**2*gr(i)**2)+ka())<=1/real(10)**30+sum(low(gw(l),gs(l),i) for l in range(nG())) for i in range(ng()+1))
assert all(8*ZZ(A)*gr(1)<=eta(A) and 0<ng() for A in range(10))
assert all((0 if i==0 else ZZ(A)/gr(i)-eta(A)/8*iv(i)**2)<=Wc(A)+sum(low(wv(j),wa(j),i) if wn(j)==A else 0 for j in range(nW()))+sum(low(sw(A,j,k),sa(A,j,k),i) for j in range(4) for k in range(nw())) for i in range(ng()+1) for A in range(10))
def wt(i: Nat, j: Nat) -> Real:
    return 1 if i==j else real(2)
@table(nW(),nW())
def w2(i: Nat, j: Nat) -> Real:
    return wt(i,j)*(wv(i)*wv(j)*KK(wa(i),wa(j),ND(wn(i),wn(j))))
@table(nW(),nW(),3)
def c2(i: Nat, j: Nat, k: Nat) -> Real:
    return mix(wa(i),wa(j),nuc(wn(i),k),nuc(wn(j),k))
def E1(a: Real, x: Real) -> Real:
    return sqrt(pi)/2*erf(sqrt(a)*x)/sqrt(a)
def E2(a: Real, x: Real) -> Real:
    return x*E1(a,x)+exp(-a*x**2)/(2*a)
@table(3,nX(),nW())
def T1(k: Nat, x: Nat, j: Nat) -> Real:
    return E1(wa(j),XX(k,x)-nuc(wn(j),k))
@table(3,nX(),nW(),nW())
def T2(k: Nat, x: Nat, i: Nat, j: Nat) -> Real:
    return E1(wa(i)+wa(j),XX(k,x)-c2(i,j,k)) if j<i+1 else 0
@table(3,nX(),nX(),nG())
def T3(k: Nat, x: Nat, y: Nat, l: Nat) -> Real:
    return E2(pi**2/gs(l),XX(k,x)-XX(k,y))
def xl(b: Nat, k: Nat) -> Real:
    return XX(k,lo(b,k))
def xh(b: Nat, k: Nat) -> Real:
    return XX(k,hi(b,k))
def bv(b: Nat) -> Real:
    return prod(xh(b,k)-xl(b,k) for k in range(3))
assert all(pm(b)<2*nI()+1 and pinv(pm(b))==b for b in range(2*nI()+1))
assert all(xl(b,k)<xh(b,k) for b in range(2*nI()+1) for k in range(3))
assert all(ax(t)<3 and lo(pm(2*t),k)==lo(nI()+1+t,k) and hi(pm(2*t+1),k)==hi(nI()+1+t,k) and ((k==ax(t) and hi(pm(2*t),k)==lo(pm(2*t+1),k)) or (k!=ax(t) and hi(pm(2*t),k)==hi(nI()+1+t,k) and lo(pm(2*t+1),k)==lo(nI()+1+t,k))) for t in range(nI()) for k in range(3))
assert all(xl(pm(2*nI()),k)+60<=nuc(wn(j),k) and nuc(wn(j),k)+60<=xh(pm(2*nI()),k) for j in range(nW()) for k in range(3))
assert sum(max(wv(j),0)*exp(-wa(j)*3600) for j in range(nW()))<=cz()
def La(b: Nat) -> Real:
    return 9.85/max(xh(b,0)-xl(b,0),max(xh(b,1)-xl(b,1),xh(b,2)-xl(b,2)))**2
@table(nI()+1)
def Hi(b: Nat) -> Real:
    return sum(wv(j)*exp(-wa(j)*(sum(max(0,max(xl(b,k)-nuc(wn(j),k),nuc(wn(j),k)-xh(b,k)))**2 for k in range(3)) if 0<=wv(j) else sum(max(xh(b,k)-nuc(wn(j),k),nuc(wn(j),k)-xl(b,k))**2 for k in range(3)))) for j in range(nW()))
@table(nI()+1)
def M1(b: Nat) -> Real:
    return sum(wv(j)*prod(T1(k,hi(b,k),j)-T1(k,lo(b,k),j) for k in range(3)) for j in range(nW()))
def M2(b: Nat) -> Real:
    return sum(w2(i,j)*prod(T2(k,hi(b,k),i,j)-T2(k,lo(b,k),i,j) for k in range(3)) for i in range(nW()) for j in range(i+1))
assert all(0<ep()*La(b)+cz()-Hi(b) and M1(b)-cz()*bv(b)+(M2(b)-M1(b)**2/bv(b))/(ep()*La(b)+cz()-Hi(b))<=(bw(b) if b<nA() else 0)*bv(b)**2 for b in range(nI()+1))
assert all(0<bw(b) and bv(b)<=10000 for b in range(nA()))
@table(nG())
def gv(l: Nat) -> Real:
    return gw(l)*vol(gs(l))
def GG(a: Nat, b: Nat) -> Real:
    return sum(gv(l)*prod(T3(k,hi(a,k),lo(b,k),l)-T3(k,hi(a,k),hi(b,k),l)-(T3(k,lo(a,k),lo(b,k),l)-T3(k,lo(a,k),hi(b,k),l)) for k in range(3)) for l in range(nG()))
@table(nb()+nh(),nb()+nh())
def PA(p: Nat, q: Nat) -> Real:
    return ba(p)+ba(q)
@table(nb()+nh(),nb()+nh())
def PK(p: Nat, q: Nat) -> Real:
    return KK(ba(p),ba(q),sum((bc(p,k)-bc(q,k))**2 for k in range(3)))
@table(nb()+nh(),nb()+nh(),3)
def PC(p: Nat, q: Nat, k: Nat) -> Real:
    return mix(ba(p),ba(q),bc(p,k),bc(q,k))
@table(nb()+nh(),nb()+nh())
def SS(p: Nat, q: Nat) -> Real:
    return PK(p,q)*vol(PA(p,q))
@table(3)
def UN(a: Nat) -> Real:
    return sum(UR(a,p)*UR(a,q)*SS(p,q) for p in range(12) for q in range(12))
assert all(0<UN(a) for a in range(3))
@table(3,nb())
def UU(a: Nat, p: Nat) -> Real:
    return UR(a,p)/sqrt(UN(a)) if p<12 else 0
def De(p: Real, q: Real, m: Real) -> Real:
    return p*q+m*(p+q)
def G2(p: Real, q: Real, m: Real, d: Real) -> Real:
    return sqrt(pi**2/De(p,q,m))**3*exp(-(p*q*m/De(p,q,m))*d)
def PD(p: Nat, q: Nat, r: Nat, s: Nat) -> Real:
    return sum((PC(p,q,k)-PC(r,s,k))**2 for k in range(3))
assert all(3.5<ba(p) for p in range(12))
def MM(a: Nat, b: Nat) -> Real:
    return sum(UU(a,p)*UU(b,q)*sum(UU(a,r)*UU(b,s)*(PK(p,q)*PK(r,s)*sum(mb(l)*G2(PA(p,q),PA(r,s),ma(l)-3.5,PD(p,q,r,s)) for l in range(9))) for r in range(12) for s in range(12)) for p in range(12) for q in range(12))
assert psd(3,lambda a,b:(1/cc(a) if a==b else 0)-MM(a,b))
def cb(u: Real, d: Real) -> Real:
    return 2*sqrt(u/pi)*boys(0,u*d)
def cf(u: Real, d: Real) -> Real:
    return cb(u,d) if u*d<0.00000000000000000123 else erf(sqrt(u*d))/sqrt(d)
def SH(p: Nat, q: Nat) -> Real:
    return SS(nb()+p,nb()+q)
@table(12,12)
def OV(i: Nat, j: Nat) -> Real:
    return sum(CH(i,p)*CH(j,q)*SH(p,q) for p in range(nh()) for q in range(nh()))
@table(13,12,12)
def GS(t: Nat, i: Nat, j: Nat) -> Real:
    return (1 if i==j else real(0)) if t==0 else GS(t-1,i,j) if i<t else GS(t-1,i,j)-sum(GS(t-1,i,a)*GS(t-1,t-1,b)*OV(a,b) for a in range(12) for b in range(12))/sum(GS(t-1,t-1,a)*GS(t-1,t-1,b)*OV(a,b) for a in range(12) for b in range(12))*GS(t-1,t-1,j)
@table(13,12)
def GN(t: Nat, i: Nat) -> Real:
    return sum(GS(t,i,a)*GS(t,i,b)*OV(a,b) for a in range(12) for b in range(12))
assert all(0<GN(t,i) for t in range(13) for i in range(12))
@table(12,nh())
def CO(i: Nat, p: Nat) -> Real:
    return sum(GS(12,i,j)*CH(j,p) for j in range(12))/sqrt(GN(12,i))
@table(nh(),nh())
def DM(p: Nat, q: Nat) -> Real:
    return sum(CO(i,p)*CO(i,q) for i in range(12))
def TT(p: Nat, q: Nat) -> Real:
    return SS(p,q)*sum(4*ba(p)*ba(q)*((PC(p,q,k)-bc(p,k))*(PC(p,q,k)-bc(q,k))+1/(2*PA(p,q))) for k in range(3))
def VV(p: Nat, q: Nat) -> Real:
    return sum(ZZ(A)*(SS(p,q)*cb(PA(p,q),sum((PC(p,q,k)-nuc(A,k))**2 for k in range(3)))) for A in range(10))
def ER(p: Nat, q: Nat, r: Nat, s: Nat) -> Real:
    return SS(p,q)*SS(r,s)*cf(PA(p,q)*PA(r,s)/(PA(p,q)+PA(r,s)),PD(p,q,r,s))
EN=sum(ZZ(A)*ZZ(A+1+B)/sqrt(ND(A,A+1+B)) for A in range(10) for B in range(9-A))
assert show(EN+sum(DM(p,q)*(TT(nb()+p,nb()+q)-2*VV(nb()+p,nb()+q)) for p in range(nh()) for q in range(nh()))+sum(wt(p,r)*sum(wt(p,q)*sum(wt(r,s)*((2*DM(p,q)*DM(r,s)-(DM(p,r)*DM(q,s)+DM(p,s)*DM(q,r))/2)*ER(nb()+p,nb()+q,nb()+r,nb()+s)) for s in range(r+1)) for q in range(p+1)) for p in range(nh()) for r in range(p+1)))< -120.911452
def EL(q: Nat, A: Real, d: Real) -> Real:
    return 4*ba(q)**2*(d+3/(2*A))-6*ba(q)
def LS(p: Nat, q: Nat) -> Real:
    return SS(p,q)*EL(q,PA(p,q),sum((PC(p,q,k)-bc(q,k))**2 for k in range(3)))
def LL(p: Nat, q: Nat) -> Real:
    return SS(p,q)*(EL(p,PA(p,q),sum((PC(p,q,k)-bc(p,k))**2 for k in range(3)))*EL(q,PA(p,q),sum((PC(p,q,k)-bc(q,k))**2 for k in range(3)))+sum(16*ba(p)**2*ba(q)**2*(1/(2*PA(p,q)**2)+2/PA(p,q)*(PC(p,q,k)-bc(p,k))*(PC(p,q,k)-bc(q,k))) for k in range(3)))
def W1(p: Nat, q: Nat, j: Nat) -> Real:
    return wv(j)*PK(p,q)*KK(PA(p,q),wa(j),sum((PC(p,q,k)-nuc(wn(j),k))**2 for k in range(3)))*vol(PA(p,q)+wa(j))
@table(nb(),nb())
def WS(p: Nat, q: Nat) -> Real:
    return sum(W1(p,q,j) for j in range(nW()))
@table(nb(),nb())
def WL(p: Nat, q: Nat) -> Real:
    return sum(W1(p,q,j)*EL(q,PA(p,q)+wa(j),sum((mix(PA(p,q),wa(j),PC(p,q,k),nuc(wn(j),k))-bc(q,k))**2 for k in range(3))) for j in range(nW()))
piC=pi
@table(nW(),nW())
def waS(i: Nat, j: Nat) -> Real:
    return wa(i)+wa(j)
@table(nb(),nb())
def PN(p: Nat, q: Nat) -> Real:
    return -PA(p,q)/pi
def sqq(x: Real) -> Real:
    return x*x
def fastK(r: Real, d: Real) -> Real:
    return exp(r*d)*(r*sqrt(r))
@table(nb(),nb())
def WW(p: Nat, q: Nat) -> Real:
    return PK(p,q)*sum(w2(i,j)*fastK(piC/(PA(p,q)+waS(i,j)),PN(p,q)*waS(i,j)*(sqq(PC(p,q,0)-c2(i,j,0))+sqq(PC(p,q,1)-c2(i,j,1))+sqq(PC(p,q,2)-c2(i,j,2)))) for i in range(nW()) for j in range(i+1)) if q<=p else 0
rho=ka()+cz()
@table(nb(),nb())
def H1(p: Nat, q: Nat) -> Real:
    return rho*SS(p,q)-th*LS(p,q)-WS(p,q)
@table(nb(),nb())
def H2(p: Nat, q: Nat) -> Real:
    return rho*H1(p,q)-th*(rho*LS(q,p)-th*LL(p,q)-WL(q,p))-(rho*WS(p,q)-th*WL(p,q)-(WW(p,q) if q<=p else WW(q,p)))
@table(3,12)
def OU(a: Nat, i: Nat) -> Real:
    return sum(UU(a,p)*CL(i,q)*SS(p,q) for p in range(nb()) for q in range(nb()))
@table(12,nb())
def CU(i: Nat, p: Nat) -> Real:
    return sum(cc(a)*OU(a,i)*UU(a,p) for a in range(3))
assert psd(12,lambda i,j:-(sum(CL(i,p)*CL(j,q)*H1(p,q) for p in range(nb()) for q in range(nb()))+sum(CL(i,p)*CU(j,q)*SS(p,q) for p in range(nb()) for q in range(nb())))-(1 if i==j else real(0)))
def RN(i: Nat) -> Real:
    return sum(CL(i,p)*CL(i,q)*H2(p,q) for p in range(nb()) for q in range(nb()))+2*sum(CU(i,p)*CL(i,q)*H1(p,q) for p in range(nb()) for q in range(nb()))+sum(CU(i,p)*CU(i,q)*SS(p,q) for p in range(nb()) for q in range(nb()))
def wk(t: Real, d: Real) -> Real:
    return sum(ww(k)*(vol(ws(k)+t)*exp(-(pi**2/(ws(k)+t))*d)) for k in range(nw()))
DS=sum(qq(A,i)*qq(B,j)*wk(ts(A,i)+ts(B,j),ND(A,B)) for A in range(10) for i in range(4) for B in range(10) for j in range(4))
assert -135.394604<=show(EN-DS/2-12*wk(0,0)-276*tau()-sum(cc(a) for a in range(3))-24*(rho+sum(Wc(A) for A in range(10)))-2*sum(RN(i) for i in range(12)))
assert psd(nA(),lambda a,b:(1/bw(a)-real(nA())/real(10)**26 if a==b else 0)+sum(zz(a,i)*zz(b,i) for i in range(12))-(wt(a,b)*GG(a,b) if b<=a else 0))
```

The certificate's arrays, by value or by size: ep = 0.05; ka = 0.035; gw: 27; gs: 27; XX: 3 × 194; lo: 17151 × 3; hi: 17151 × 3; nX = 194; nA = 7300; nI = 8575; pm: 17151; pinv: 17151; ax: 8575; bw: 7300; zz: 7300 × 12; cz = 0.15; nb = 319; nh = 145; nW = 189; nw = 19; ng = 201376; nG = 27; wn: 189; wa: 189; wv: 189; ws: 19; ww: 19; ts: 10 × 4; qq: 10 × 4; ma = [0.0, 0.5, 1.2, 2.2, 3.5, 6.0, 12.0, 30.0, 100.0]; mb: 9; cc = [2.4451198755484627, 1.8281683435628167, 3.08279932851701]; eta = [0.0001, 0.0001, 0.0001, 1.5e-05, 1.5e-05, 1.5e-05, 1.5e-05, 1.5e-05, 1.5e-05, 1.5e-05]; Wc: 10; tau = 4.031035964015972e-06; gr: 201377; ba: 464; bc: 464 × 3; UR: 3 × 12; CL: 12 × 319; CH: 12 × 145.

The calls to `show` printed:

```text
[-120.9159049171906175901281 +/- 4.76e-7]
[-135.3408633125855614481869 +/- 6.86e-9]
```

## Proof

Comments that start with `-->` or `/->` are Lean's own output: what is new in the first goal and its hypotheses before the next tactic, apart from very long entries. In them, … is a subterm that hasn't changed since that goal or hypothesis was last shown.

```lean
-- Left out here: 39 repetitive declarations (FF, f_ba, f_wa, …, us).
noncomputable section
open MeasureTheory Numerics Real Function Filter Topology
open Finset hiding max min
section
variable {E : Type*} [MeasureSpace E] {f g : E → ℝ} {a b : ℝ}
lemma HI.cv (h : HI f a) (k : ∀ x, g x=f x) (e : b=a) : HI g b := by rwa [funext k,e]
lemma HI.fn (h : HI f a) (k : ∀ x, g x=f x) : HI g a := h.cv k rfl
lemma HI.le (h : HI f a) (k : HI g b) (l : ∀ x, f x ≤ g x) : a ≤ b := by rw [←h.e,←k.e]; exact integral_mono h.i k.i l
lemma HI.eq (h : HI f a) (k : HI g b) (l : ∀ x, f x = g x) : a = b := by rw [←h.e,←k.e,funext l]
lemma HI.bil {n : ℕ} {f g : ℕ → E → ℝ} {M : ℕ → ℕ → ℝ} (h : ∀ p<n, ∀ q<n, HI (fun x => f p x*g q x) (M p q)) (c d : ℕ → ℝ) :
    HI (fun x => (∑ p ∈ range n, c p*f p x)*(∑ p ∈ range n, d p*g p x)) (∑ p ∈ range n, ∑ q ∈ range n, c p*d q*M p q) :=
  (HI.rs n fun p hp => HI.rs n fun q hq => (h p hp q hq).mul (c p*d q)).fn fun x => by rw [sum_mul_sum]; congr! 2; /-> a✝¹ : x✝¹ ∈ range n;  a✝ : x✝ ∈ range n  ⊢ c x✝¹ * f x✝¹ x * (d x✝ * g x✝ x) = c x✝¹ * d x✝ * (f x✝¹ x * g x✝ x) -/ ring
structure Bd (f : E → ℝ) : Prop where
  m : Measurable f
  b : ∃ C, ∀ x, |f x| ≤ C
lemma Bd.const (c : ℝ) : Bd fun _ : E => c := ⟨measurable_const,|c|,fun _ => le_rfl⟩
lemma Bd.add (h : Bd f) (k : Bd g) : Bd fun x => f x+g x := …  -- left out, as it's much like another proof
lemma Bd.mul (h : Bd f) (k : Bd g) : Bd fun x => f x*g x := …  -- left out, as it's much like another proof
lemma Bd.int (h : Bd f) (k : Integrable g) : Integrable fun x => f x*g x := by
  obtain ⟨m,C,h⟩ := h; exact k.bdd_mul m.aestronglyMeasurable (ae_of_all _ h)
structure BI (f : E → ℝ) : Prop where
  b : Bd f
  i : Integrable f
lemma BI.add (h : BI f) (k : BI g) : BI fun x => f x+g x := ⟨h.b.add k.b,h.i.add k.i⟩
lemma Bd.bi (h : Bd f) (k : BI g) : BI fun x => f x*g x := ⟨h.mul k.b,h.int k.i⟩
lemma BI.mul (h : BI f) (k : BI g) : BI fun x => f x*g x := h.b.bi k
lemma BI.cm (h : BI f) (c : ℝ) : BI fun x => c*f x := (Bd.const c).bi h
lemma BI.sub (h : BI f) (k : BI g) : BI fun x => f x-g x := by simpa [sub_eq_add_neg] using h.add (k.cm (-1))
lemma BI.zero : BI fun _ : E => (0:ℝ) := ⟨Bd.const 0,by simp⟩
lemma BI.abs (h : BI f) : BI fun x => |f x| := ⟨⟨h.b.m.abs,by simpa using h.b.b⟩,h.i.abs⟩
lemma BI.sum {ι} (s : Finset ι) {f : ι → E → ℝ} (h : ∀ i ∈ s, BI (f i)) : BI fun x => ∑ i ∈ s, f i x := by
  rw [←Finset.sum_fn]; exact Finset.sum_induction _ BI (fun _ _ => BI.add) BI.zero h
def ip (f g : E → ℝ) := ∫ x, f x*g x
lemma ip_comm (f g : E → ℝ) : ip f g=ip g f := by simp [ip,mul_comm]
lemma ip_nn (f : E → ℝ) : 0 ≤ ip f f := integral_nonneg fun _ => mul_self_nonneg _
lemma BI.hi (h : BI f) (k : BI g) : HI (fun x => f x*g x) (ip f g) := .of (h.mul k).i
lemma HI.pi [SigmaFinite (volume : Measure E)] {n} {f : Fin n → E → ℝ} {a : Fin n → ℝ} (h : ∀ i, HI (f i) (a i)) : HI (fun x : Fin n → E => ∏ i, f i (x i)) (∏ i, a i) := …  -- left out, as it's much like another proof
lemma HI.iter {G : Type*} [MeasureSpace G] [SigmaFinite (volume : Measure E)] [SigmaFinite (volume : Measure G)] {F : E × G → ℝ} (m : Measurable F) (p : ∀ z, 0 ≤ F z) (h : ∀ x, HI (fun y => F (x,y)) (f x)) (k : HI f a) : HI F a := by
  have I : Integrable F (volume.prod volume) := (integrable_prod_iff m.aestronglyMeasurable).2 ⟨ae_of_all _ fun x => (h x).i, by simpa only [norm_of_nonneg (p _),(h _).e] using k.i⟩
  exact ⟨I,by rw [Measure.volume_eq_prod,integral_prod _ I]; /-> ⊢ ∫ (x : E) (y : G), F (x, y) = a -/ simp only [(h _).e,k.e]⟩
end
lemma hi_lp {f : Space → ℝ} {a} : HI (fun x : Fin 3 → ℝ => f (WithLp.toLp 2 x)) a ↔ HI f a := by
  have m := PiLp.volume_preserving_toLp (Fin 3)
  --> m : MeasurePreserving (WithLp.toLp 2) volume volume
  have e := (MeasurableEquiv.toLp 2 (Fin 3 → ℝ)).measurableEmbedding
  --> e : MeasurableEmbedding ⇑(MeasurableEquiv.toLp 2 (Fin 3 → ℝ))
  exact ⟨fun h => ⟨(m.integrable_comp_emb e).1 h.i,(m.integral_comp e f).symm.trans h.e⟩,fun h => ⟨(m.integrable_comp_emb e).2 h.i,(m.integral_comp e f).trans h.e⟩⟩
lemma HI.sp {f : Fin 3 → ℝ → ℝ} {a : Fin 3 → ℝ} (h : ∀ i, HI (f i) (a i)) : HI (fun x : Space => ∏ i, f i (x i)) (∏ i, a i) := hi_lp.1 (HI.pi h)
lemma tri (n : ℕ) (f : ℕ → ℕ → ℝ) (h : ∀ i j, f i j=f j i) : ∑ i ∈ range n, ∑ j ∈ range (i+1), wt i j*f i j = ∑ i ∈ range n, ∑ j ∈ range n, f i j := by
  induction n with
  | zero => simp
  | succ n ih =>
    rw [sum_range_succ,ih]; simp only [sum_range_succ,sum_add_distrib]
    have : ∑ j ∈ range n, wt n j*f n j = 2*∑ j ∈ range n, f n j := by
      rw [mul_sum]; exact sum_congr rfl fun j hj => by simp [wt,(mem_range.1 hj).ne']
    rw [this]; simp [wt,h _ n]; ring
lemma s3 (f : ℕ → ℝ) : ∑ k ∈ range 3, f k=f 0+f 1+f 2 := by simp [sum_range_succ]
def dq (c d : ℕ → ℝ) := ∑ k ∈ range 3, (c k-d k)^2
def rq (c : ℕ → ℝ) (x : Space) := ∑ k : Fin 3, (x k-c k)^2
def pt (c : ℕ → ℝ) : Space := !₂[c 0,c 1,c 2]
def co (x : Space) (k : ℕ) : ℝ := if h : k<3 then x ⟨k,h⟩ else 0
@[simp] lemma co_f (x : Space) (k : Fin 3) : co x k=x k := by simp [co]
lemma rq_pt (c x) : ‖x-pt c‖^2=rq c x := by simp [EuclideanSpace.norm_sq_eq,rq,pt,Fin.sum_univ_three]
lemma rq_co (x y : Space) : ‖x-y‖^2=rq (co x) y := by rw [norm_sub_rev]; /-> ⊢ ‖y - x‖ ^ 2 = rq (co x) y -/ simp [EuclideanSpace.norm_sq_eq,rq]
lemma dq_comm (c d) : dq c d=dq d c := by simp only [dq,s3]; ring
lemma dq_co (c x) : dq (co x) c=rq c x := by simp only [dq,rq,Finset.sum_range,co_f]
def ga (a : ℝ) (c : ℕ → ℝ) (x : Space) := exp (-a*rq c x)
lemma ga_pos (a c x) : 0<ga a c x := exp_pos _
@[fun_prop] lemma ga_sm (a c) : ContDiff ℝ (⊤:ℕ∞) (ga a c) := by unfold ga rq; /-> ⊢ ContDiff ℝ ↑⊤ fun x => rexp (-a * ∑ k, (x.ofLp k - c ↑k) ^ 2) -/ fun_prop
@[fun_prop] lemma ga_ct (a c) : Continuous (ga a c) := (ga_sm a c).continuous
lemma ga_prod (a c x) : ga a c x=∏ k : Fin 3, exp (-a*(x k-c k)^2) := by rw [ga,rq,mul_sum,exp_sum]
lemma ga_mul {a b} (h : 0<a+b) (c d x) : ga a c x*ga b d x=KK a b (dq c d)*ga (a+b) (fun k => mix a b (c k) (d k)) x := by
  simp only [ga,KK,←exp_add]; congr 1
  --> ⊢ -a * rq c x + -b * rq d x = -(a * b / (a + b)) * dq c d + -(a + b) * rq (fun k => mix a b (c k) (d k)) x
  simp [rq,dq,s3,Fin.sum_univ_three,mix]; field_simp; /-> ⊢ (-(a * ((x.ofLp 0 - c 0) ^ 2 + (x.ofLp 1 - c 1) ^ 2 + (x.ofLp 2 - c 2) ^ 2)) + -(b * ((x.ofLp 0 - d 0) ^ 2 + (x.ofLp 1 - d 1) ^ 2 + (x.ofLp 2 - d 2) ^ 2))) * (a + b) ^ 2 = -(a * b * (a + b) * ((c 0 - d 0) ^ 2 + (c 1 - d 1) ^ 2 + (c 2 - d 2) ^ 2)) + (-b + -a) * ((x.ofLp 0 * (a + b) - (a * c 0 + b * d 0)) ^ 2 + (x.ofLp 1 * (a + b) - (a * c 1 + b * d 1)) ^ 2 + (x.ofLp 2 * (a + b) - (a * c 2 + b * d 2)) ^ 2) -/ ring
lemma mom_s {a v : ℝ} (h : 0<a) (n : ℕ) (k : HI (fun x : ℝ => x^n*exp (-a*x^2)) v) : HI (fun x : ℝ => x^(n+2)*exp (-a*x^2)) ((n+1)/(2*a)*v) := by
  have I (m : ℕ) : Integrable fun x : ℝ => x^m*exp (-a*x^2) := by simpa using integrable_rpow_mul_exp_neg_mul_sq h (s:=m) (by linarith [m.cast_nonneg (α:=ℝ)])
  have J := (k.mul (n+1)).sub ((HI.of (I (n+2))).mul (2*a))
  --> J : HI (fun x => (↑n + 1) * (x ^ n * rexp (-a * x ^ 2)) - 2 * a * (x ^ (n + 2) * rexp (-a * x ^ 2))) ((↑n + 1) * v - 2 * a * ∫ (x : ℝ), x ^ (n + 2) * rexp (-a * x ^ 2))
  have := integral_eq_zero_of_hasDerivAt_of_integrable (fun x => ((hasDerivAt_pow (n+1) x).mul ((hasDerivAt_pow 2 x).const_mul (-a)).exp).congr_deriv (by simp; ring)) J.i (I (n+1))
  --> this : ∫ (x : ℝ), (↑n + 1) * (x ^ n * rexp (-a * x ^ 2)) - 2 * a * (x ^ (n + 2) * rexp (-a * x ^ 2)) = 0
  rw [J.e] at this
  --> this : (↑n + 1) * v - 2 * a * ∫ (x : ℝ), x ^ (n + 2) * rexp (-a * x ^ 2) = 0
  refine ⟨I _,?_⟩; rw [div_mul_eq_mul_div,eq_div_iff (by positivity)]; /-> ⊢ (∫ (x : ℝ), x ^ (n + 2) * rexp (-a * x ^ 2)) * (2 * a) = (↑n + 1) * v -/ linarith
lemma mom_o {a : ℝ} (h : 0<a) (m : ℕ) (o : Odd m) : HI (fun x : ℝ => x^m*exp (-a*x^2)) 0 := by
  refine ⟨by simpa using integrable_rpow_mul_exp_neg_mul_sq h (s:=m) (by linarith [m.cast_nonneg (α:=ℝ)]),?_⟩
  --> ⊢ ∫ (x : ℝ), x ^ m * rexp (-a * x ^ 2) = 0
  have := integral_neg_eq_self (fun x : ℝ => x^m*exp (-a*x^2)) volume
  --> this : ∫ (x : ℝ), (-x) ^ m * rexp (-a * (-x) ^ 2) = ∫ (x : ℝ), x ^ m * rexp (-a * x ^ 2)
  simp only [o.neg_pow,neg_sq,neg_mul,integral_neg] at this ⊢; /-> this : -∫ (a_1 : ℝ), a_1 ^ m * rexp (-(a * a_1 ^ 2)) = ∫ (x : ℝ), x ^ m * rexp (-(a * x ^ 2))  ⊢ ∫ (x : ℝ), x ^ m * rexp (-(a * x ^ 2)) = 0 -/ linarith
lemma mom {a : ℝ} (h : 0<a) (c p q r P Q R : ℝ) : HI (fun x : ℝ => (p+q*(x-c)+r*(x-c)^2)*(P+Q*(x-c)+R*(x-c)^2)*exp (-a*(x-c)^2)) ((p*P+(p*R+q*Q+r*P)/(2*a)+3*r*R/(4*a^2))*√(π/a)) := …  -- left out, as it's proved elsewhere
lemma mom3 {a : ℝ} (h : 0<a) (c : ℕ → ℝ) (k l : Fin 3) (p q r P Q R : ℝ) : HI (fun x : Space => (p+q*(x k-c k)+r*(x k-c k)^2)*(P+Q*(x l-c l)+R*(x l-c l)^2)*ga a c x) (((p+r/(2*a))*(P+R/(2*a))+if k=l then q*Q/(2*a)+r*R/(2*a^2) else 0)*vol a) := by
  refine (HI.sp fun i => mom h (c i) (if i=k then p else 1) (if i=k then q else 0) (if i=k then r else 0) (if i=l then P else 1) (if i=l then Q else 0) (if i=l then R else 0)).cv (fun x => ?_) ?_
  --> x : Space
  --> ⊢ … = ∏ i, ((if i = k then p else 1) + (if i = k then q else 0) * (x.ofLp i - c ↑i) + (if i = k then r else 0) * (x.ofLp i - c ↑i) ^ 2) * ((if i = l then P else 1) + (if i = l then Q else 0) * (x.ofLp i - c ↑i) + (if i = l then R else 0) * (x.ofLp i - c ↑i) ^ 2) * rexp (-a * (x.ofLp i - c ↑i) ^ 2)
  · simp only [prod_mul_distrib,ga_prod]; congr 2
    --> ⊢ p + q * (x.ofLp k - c ↑k) + r * (x.ofLp k - c ↑k) ^ 2 = ∏ x_1, ((if x_1 = k then p else 1) + (if x_1 = k then q else 0) * (x.ofLp x_1 - c ↑x_1) + (if x_1 = k then r else 0) * (x.ofLp x_1 - c ↑x_1) ^ 2)
    · rw [Fintype.prod_eq_single k] <;> simp +contextual
    --> ⊢ P + Q * (x.ofLp l - c ↑l) + R * (x.ofLp l - c ↑l) ^ 2 = ∏ x_1, ((if x_1 = l then P else 1) + (if x_1 = l then Q else 0) * (x.ofLp x_1 - c ↑x_1) + (if x_1 = l then R else 0) * (x.ofLp x_1 - c ↑x_1) ^ 2)
    · rw [Fintype.prod_eq_single l] <;> simp +contextual
  --> ⊢ … * vol a = ∏ i, (((if i = k then p else 1) * if i = l then P else 1) + ((((if i = k then p else 1) * if i = l then R else 0) + (if i = k then q else 0) * if i = l then Q else 0) + (if i = k then r else 0) * if i = l then P else 1) / (2 * a) + ((3 * if i = k then r else 0) * if i = l then R else 0) / (4 * a ^ 2)) * √(π / a)
  · rw [prod_mul_distrib]; congr 1
    --> ⊢ … = ∏ x, (((if x = k then p else 1) * if x = l then P else 1) + ((((if x = k then p else 1) * if x = l then R else 0) + (if x = k then q else 0) * if x = l then Q else 0) + (if x = k then r else 0) * if x = l then P else 1) / (2 * a) + ((3 * if x = k then r else 0) * if x = l then R else 0) / (4 * a ^ 2))
    · fin_cases k <;> fin_cases l <;> simp [Fin.prod_univ_three] <;> ring
    --> ⊢ vol a = ∏ x, √(π / a)
    · simp [vol]
lemma ga_hi {a} (h : 0<a) (c) : HI (ga a c) (vol a) := by simpa using mom3 h c 0 0 1 0 0 1 0 0
lemma ga_bi {a} (h : 0<a) (c) : BI (ga a c) := ⟨⟨(ga_ct a c).measurable,1,fun x => by rw [ga,abs_exp,exp_le_one_iff,←rq_pt]; nlinarith [sq_nonneg ‖x-pt c‖]⟩,(ga_hi h c).i⟩
lemma gg_hi {a b} (h : 0<a+b) (c d) : HI (fun x => ga a c x*ga b d x) (KK a b (dq c d)*vol (a+b)) := ((ga_hi h _).mul _).fn (ga_mul h c d)
lemma g2_hi {p q m} (h : 0 < m+q) (k : 0<De p q m) (c d) : HI (fun z : Space × Space => ga p c z.1*ga q d z.2*exp (-m*‖z.1-z.2‖^2)) (G2 p q m (dq c d)) := by
  have e : p+m*q/(m+q)=De p q m/(m+q) := by unfold De; field_simp; /-> ⊢ p * (m + q) + m * q = p * q + m * (p + q) -/ ring
  have l : 0<p+m*q/(m+q) := by rw [e]; /-> ⊢ 0 < De p q m / (m + q) -/ positivity
  refine HI.iter (by fun_prop) (fun z => by unfold ga; positivity) (fun x => ((gg_hi h (co x) d).mul (ga p c x)).fn fun y => by simp only [rq_co,ga]; ring) (((gg_hi l c d).mul (vol (m+q))).cv (fun x => by simp only [KK,dq_co,ga]; ring) ?_)
  --> ⊢ G2 p q m (dq c d) = vol (m + q) * (KK p (m * q / (m + q)) (dq c d) * vol (p + m * q / (m + q)))
  rw [mul_comm (KK _ _ _),←mul_assoc,G2,KK,e,vol,vol,←mul_pow,←sqrt_mul (by positivity)]
  --> ⊢ √(π ^ 2 / De p q m) ^ 3 * rexp (-(p * q * m / De p q m) * dq c d) = √(π / (m + q) * (π / (De p q m / (m + q)))) ^ 3 * rexp (-(p * (m * q / (m + q)) / (De p q m / (m + q))) * dq c d)
  congr 3 <;> field_simp
def d1 (k : Fin 3) (f : Space → ℝ) (x : Space) := fderiv ℝ f x (EuclideanSpace.single k 1)
structure Nice (f : Space → ℝ) : Prop where
  s : ContDiff ℝ (⊤:ℕ∞) f
  b : BI f
  d : ∀ k, BI (d1 k f)
lemma Nice.df {f} (h : Nice f) : Differentiable ℝ f := h.s.differentiable (by simp)
def kin (f g : Space → ℝ) := ∑ k, ip (d1 k f) (d1 k g)
def WP (x : Space) := ∑ j ∈ range nW, wv j*ga (wa j) (nuc (wn j)) x
lemma WP_bi [FF] : BI WP := BI.sum _ fun j hj => (ga_bi (f_wa j (mem_range.1 hj)).1 _).cm _
lemma WP_sq [FF] (x) : WP x*WP x=∑ i ∈ range nW, ∑ j ∈ range (i+1), w2 i j*ga (wa i+wa j) (c2 i j) x := by
  rw [WP,sum_mul_sum,←tri _ _ (fun _ _ => mul_comm _ _)]
  --> ⊢ ∑ i ∈ range nW, ∑ j ∈ range (i + 1), wt i j * (wv i * ga (wa i) (nuc (wn i)) x * (wv j * ga (wa j) (nuc (wn j)) x)) = …
  refine sum_congr rfl fun i hi => sum_congr rfl fun j hj => ?_
  --> i : ℕ;  hi : i ∈ range nW;  j : ℕ;  hj : j ∈ range (i + 1)
  --> ⊢ wt i j * (wv i * ga (wa i) (nuc (wn i)) x * (wv j * ga (wa j) (nuc (wn j)) x)) = w2 i j * ga (wa i + wa j) (c2 i j) x
  rw [mem_range] at hi hj
  --> hi : i < nW;  hj : j < i + 1
  have : _=KK (wa i) (wa j) (ND (wn i) (wn j))*ga _ (c2 i j) x := ga_mul (add_pos (f_wa i hi).1 (f_wa j (by omega)).1) (nuc (wn i)) (nuc (wn j)) x
  --> this : ga (wa i) (nuc (wn i)) x * ga (wa j) (nuc (wn j)) x = KK (wa i) (wa j) (ND (wn i) (wn j)) * ga (wa i + wa j) (c2 i j) x
  unfold w2; /-> ⊢ … = wt i j * (wv i * wv j * KK (wa i) (wa j) (ND (wn i) (wn j))) * ga (wa i + wa j) (c2 i j) x -/ linear_combination wt i j*wv i*wv j*this
lemma d1_line {f : Space → ℝ} {x k v} (h : DifferentiableAt ℝ f x) (l : HasDerivAt (fun t : ℝ => f (x+t • EuclideanSpace.single k 1)) v 0) : d1 k f x=v := (h.hasFDerivAt.hasLineDerivAt _).unique l
lemma rq_line (c) (x : Space) (k) : HasDerivAt (fun t : ℝ => rq c (x+t • EuclideanSpace.single k 1)) (2*(x k-c k)) 0 := by
  have e (t : ℝ) : rq c (x+t • EuclideanSpace.single k 1)=rq c x+(2*(x k-c k)*t+t^2) := by fin_cases k <;> simp [rq,Fin.sum_univ_three] <;> ring
  simp only [e]
  --> ⊢ HasDerivAt (fun t => rq c x + (2 * (x.ofLp k - c ↑k) * t + t ^ 2)) (2 * (x.ofLp k - c ↑k)) 0
  exact ((((hasDerivAt_id (0:ℝ)).const_mul _).add (hasDerivAt_pow 2 0)).const_add _).congr_deriv (by simp)
lemma x_line (c : ℝ) (x : Space) (k) : HasDerivAt (fun t : ℝ => (x+t • EuclideanSpace.single k 1 : Space) k-c) 1 0 := by
  simpa using ((hasDerivAt_id' (0:ℝ)).const_add (x k)).sub_const c
lemma d1_mul {f g : Space → ℝ} (h : Differentiable ℝ f) (l : Differentiable ℝ g) (k x) : d1 k (fun x => f x*g x) x=f x*d1 k g x+g x*d1 k f x := by simp [d1,fderiv_fun_mul (h x) (l x)]
lemma ibp {f g : Space → ℝ} (k) (h : Differentiable ℝ f) (a : Bd f) (b : Bd (d1 k f)) (l : Nice g) : ip f (d1 k g)= -ip (d1 k f) g :=
  integral_mul_fderiv_eq_neg_fderiv_mul_of_integrable (b.int l.b.i) (a.int (l.d k).i) (a.int l.b.i) (fun x _ => h x) (fun x _ => l.df x)
def lc (n : ℕ) (f : ℕ → Space → ℝ) (c : ℕ → ℝ) (x : Space) := ∑ p ∈ range n, c p*f p x
lemma lc_bi {n f} (h : ∀ p<n, BI (f p)) (c) : BI (lc n f c) := BI.sum _ fun p hp => (h p (mem_range.1 hp)).cm _
lemma lc_d {n f} (h : ∀ p<n, Nice (f p)) (c k) : d1 k (lc n f c)=lc n (fun p => d1 k (f p)) c := by
  ext x; unfold d1 lc
  --> x : Space
  --> ⊢ (fderiv ℝ (fun x => ∑ p ∈ range n, c p * f p x) x) (EuclideanSpace.single k 1) = ∑ p ∈ range n, c p * (fun p x => (fderiv ℝ (f p) x) (EuclideanSpace.single k 1)) p x
  rw [(HasFDerivAt.fun_sum fun p hp => ((h p (mem_range.1 hp)).df x).hasFDerivAt.const_mul (c p)).fderiv]; /-> ⊢ (∑ i ∈ range n, c i • fderiv ℝ (f i) x) (EuclideanSpace.single k 1) = … -/ simp
lemma lc_nice {n f} (h : ∀ p<n, Nice (f p)) (c) : Nice (lc n f c) :=
  ⟨ContDiff.sum fun p hp => contDiff_const.mul (h p (mem_range.1 hp)).s,lc_bi (fun p hp => (h p hp).b) c,fun k => by rw [lc_d h]; /-> ⊢ BI (lc n (fun p => d1 k (f p)) c) -/ exact lc_bi (fun p hp => (h p hp).d k) c⟩

end
noncomputable section
open MeasureTheory Numerics Real Function Filter Topology
open Finset hiding max min
set_option maxHeartbeats 1000000
section
variable {E : Type} [MeasureSpace E] [SigmaFinite (volume : Measure E)] {n : ℕ} {f g : (Fin n → E) → ℝ} {u : E → ℝ}
def swp (i : Fin n) (z : (Fin n → E) × E) := (update z.1 i z.2,z.1 i)
lemma swp_mp (i : Fin n) : MeasurePreserving (swp (E:=E) i) (volume.prod volume) (volume.prod volume) := by
  cases n with
  --> i : Fin 0
  | zero => exact i.elim0
  | succ n =>
  --> i : Fin (n + 1)
  have a := volume_preserving_piFinSuccAbove (fun _ : Fin (n+1) => E) i
  --> a : MeasurePreserving (⇑(MeasurableEquiv.piFinSuccAbove (fun x => E) i)) volume volume
  have I := MeasurePreserving.id (volume : Measure E)
  --> I : MeasurePreserving id volume volume
  have b := (a.symm.prod I).comp (((Measure.measurePreserving_swap).prod I).comp (Measure.measurePreserving_swap.comp ((measurePreserving_prodAssoc volume volume volume).comp (a.prod I))))
  --> b : MeasurePreserving (Prod.map (⇑(MeasurableEquiv.piFinSuccAbove (fun x => E) i).symm) id ∘ Prod.map Prod.swap id ∘ Prod.swap ∘ ⇑MeasurableEquiv.prodAssoc ∘ Prod.map (⇑(MeasurableEquiv.piFinSuccAbove (fun x => E) i)) id) (volume.prod volume) (volume.prod volume)
  convert b using 1
  --> ⊢ swp i = Prod.map (⇑(MeasurableEquiv.piFinSuccAbove (fun x => E) i).symm) id ∘ Prod.map Prod.swap id ∘ Prod.swap ∘ ⇑MeasurableEquiv.prodAssoc ∘ Prod.map (⇑(MeasurableEquiv.piFinSuccAbove (fun x => E) i)) id
  funext ⟨x,y⟩
  --> x : Fin (n + 1) → E;  y : E  ⊢ swp i (x, y) = (… ∘ …) (x, y)
  exact Prod.ext (Fin.insertNth_removeNth (α:=fun _ => E) i y x).symm rfl
lemma swp_hi (i : Fin n) {F : (Fin n → E) × E → ℝ} (h : Integrable F (volume.prod volume)) : HI (fun x => ∫ y, F (update x i y,x i)) (∫ x, ∫ y, F (x,y)) := by
  have m := swp_mp (E:=E) i
  --> m : MeasurePreserving (swp i) (volume.prod volume) (volume.prod volume)
  have I := m.integrable_comp_of_integrable h
  --> I : Integrable (F ∘ swp i) (volume.prod volume)
  refine ⟨I.integral_prod_left,(integral_prod _ I).symm.trans ?_⟩
  --> ⊢ ∫ (z : (Fin n → E) × E), (F ∘ swp i) z ∂volume.prod volume = ∫ (x : Fin n → E) (y : E), F (x, y)
  rw [←integral_prod _ h]
  --> ⊢ ∫ (z : (Fin n → E) × E), (F ∘ swp i) z ∂volume.prod volume = ∫ (z : (Fin n → E) × E), F z ∂volume.prod volume
  have := integral_map (f:=F) m.aemeasurable (by rw [m.map_eq]; /-> ⊢ AEStronglyMeasurable F (volume.prod volume) -/ exact h.1)
  --> this : ∫ (y : (Fin n → E) × E), F y ∂Measure.map (swp i) (volume.prod volume) = ∫ (x : (Fin n → E) × E), F (swp i x) ∂volume.prod volume
  rw [m.map_eq] at this; /-> this : ∫ (y : (Fin n → E) × E), F y ∂volume.prod volume = ∫ (x : (Fin n → E) × E), F (swp i x) ∂volume.prod volume -/ exact this.symm
structure Un (u : E → ℝ) : Prop where
  b : BI u
  n : ip u u=1
lemma marg (U : Un u) (i) {a} (h : HI f a) : HI (fun x => (∫ y, f (update x i y))*(u (x i)*u (x i))) a := by
  have := swp_hi i (h.i.mul_prod (U.b.mul U.b).i)
  --> this : HI (fun x => ∫ (y : E), f (update x i y, x i).1 * (u (update x i y, x i).2 * u (update x i y, x i).2)) (∫ (x : Fin n → E) (y : E), f (x, y).1 * (u (x, y).2 * u (x, y).2))
  simpa only [integral_mul_const,integral_const_mul,show ∫ x, u x*u x=1 from U.n,mul_one,h.e] using this
lemma slice1 (U : Un u) (i) {a} (h : HI f a) (k : ∀ x, 0 ≤ ∫ y, f (update x i y)) : 0 ≤ a := by
  rw [←(marg U i h).e]; /-> ⊢ 0 ≤ ∫ (x : Fin n → E), (∫ (y : E), f (update x i y)) * (u (x i) * u (x i)) -/ exact integral_nonneg fun x => mul_nonneg (k x) (mul_self_nonneg _)
lemma slice2 (U : Un u) {i j} (ij : i≠j) {a} (h : HI f a) (k : ∀ x, ∃ b, HI (fun z : E × E => f (update (update x i z.1) j z.2)) b ∧ 0 ≤ b) : 0 ≤ a := by
  refine slice1 U i (marg U j h) fun x => ?_
  --> x : Fin n → E
  --> ⊢ 0 ≤ ∫ (y : E), (∫ (y_1 : E), f (update (update x i y) j y_1)) * (u (update x i y j) * u (update x i y j))
  obtain ⟨b,h,p⟩ := k x
  --> b : ℝ;  h : HI (fun z => f (update (update x i z.1) j z.2)) b;  p : 0 ≤ b
  simp only [update_of_ne ij.symm,integral_mul_const]
  --> ⊢ 0 ≤ (∫ (a : E) (y : E), f (update (update x i a) j y)) * (u (x j) * u (x j))
  exact mul_nonneg (p.trans_eq (h.e.symm.trans (integral_prod _ h.i))) (mul_self_nonneg _)
structure Dec (f : (Fin n → E) → ℝ) : Prop where
  m : Measurable f
  h : ∃ (C : ℝ) (g : E → ℝ), 0 ≤ C ∧ BI g ∧ (∀ y, 0 ≤ g y) ∧ ∀ x, |f x| ≤ C*∏ i, g (x i)
lemma Dec.bi (h : Dec f) : BI f := by
  obtain ⟨m,C,g,c,b,p,h⟩ := h
  --> m : Measurable f;  C : ℝ;  g : E → ℝ;  c : 0 ≤ C;  b : BI g;  p : ∀ (y : E), 0 ≤ g y
  --> h : ∀ (x : Fin n → E), |f x| ≤ C * ∏ i, g (x i)
  obtain ⟨D,d⟩ := b.b.b
  --> D : ℝ;  d : ∀ (x : E), |g x| ≤ D
  refine ⟨⟨m,C*∏ i : Fin n, D,fun x => (h x).trans ?_⟩,((HI.pi fun _ : Fin n => HI.of b.i).mul C).i.mono' m.aestronglyMeasurable (ae_of_all _ h)⟩
  --> x : Fin n → E  ⊢ C * ∏ i, g (x i) ≤ C * ∏ i, D
  exact mul_le_mul_of_nonneg_left (prod_le_prod (fun _ _ => p _) fun _ _ => (le_abs_self _).trans (d _)) c
lemma Dec.mul (h : Dec f) (k : Bd g) : Dec fun x => g x*f x := by
  obtain ⟨m,C,w,c,b,p,h⟩ := h
  --> m : Measurable f;  C : ℝ;  w : E → ℝ;  c : 0 ≤ C;  b : BI w;  p : ∀ (y : E), 0 ≤ w y
  --> h : ∀ (x : Fin n → E), |f x| ≤ C * ∏ i, w (x i)
  obtain ⟨l,D,d⟩ := k
  --> l : Measurable g;  D : ℝ;  d : ∀ (x : Fin n → E), |g x| ≤ D
  exact ⟨l.mul m,|D| *C,w,by positivity,b,p,fun x => by rw [abs_mul,mul_assoc]; /-> x : Fin n → E  ⊢ |g x| * |f x| ≤ |D| * (C * ∏ i, w (x i)) -/ exact mul_le_mul ((d x).trans (le_abs_self _)) (h x) (abs_nonneg _) (abs_nonneg _)⟩
lemma Dec.add (h : Dec f) (k : Dec g) : Dec fun x => f x+g x := by
  obtain ⟨m,C,w,c,b,p,h⟩ := h
  --> m : Measurable f;  C : ℝ;  w : E → ℝ;  c : 0 ≤ C;  b : BI w;  p : ∀ (y : E), 0 ≤ w y
  --> h : ∀ (x : Fin n → E), |f x| ≤ C * ∏ i, w (x i)
  obtain ⟨m',C',w',c',b',p',h'⟩ := k
  --> m' : Measurable g;  C' : ℝ;  w' : E → ℝ;  c' : 0 ≤ C';  b' : BI w';  p' : ∀ (y : E), 0 ≤ w' y
  --> h' : ∀ (x : Fin n → E), |g x| ≤ C' * ∏ i, w' (x i)
  refine ⟨m.add m',C+C',_,by positivity,b.add b',fun y => add_nonneg (p y) (p' y),fun x => (abs_add_le _ _).trans ((add_le_add (h x) (h' x)).trans ?_)⟩
  --> x : Fin n → E  ⊢ C * ∏ i, w (x i) + C' * ∏ i, w' (x i) ≤ (C + C') * ∏ i, (w (x i) + w' (x i))
  rw [add_mul]; /-> ⊢ C * ∏ i, w (x i) + C' * ∏ i, w' (x i) ≤ C * ∏ i, (w (x i) + w' (x i)) + C' * ∏ i, (w (x i) + w' (x i)) -/ gcongr <;> simp [p,p']
lemma Dec.prod {w : Fin n → E → ℝ} (h : ∀ i, BI (w i)) : Dec fun x : Fin n → E => ∏ i, w i (x i) := by
  refine ⟨Finset.measurable_prod _ fun i _ => (h i).b.m.comp (measurable_pi_apply i),1,_,zero_le_one,BI.sum univ fun i _ => (h i).abs,fun _ => by positivity,fun x => ?_⟩
  --> x : Fin n → E  ⊢ |∏ i, w i (x i)| ≤ 1 * ∏ i, ∑ i_1, |w i_1 (x i)|
  rw [one_mul,abs_prod]; /-> ⊢ ∏ x_1, |w x_1 (x x_1)| ≤ ∏ i, ∑ i_1, |w i_1 (x i)| -/ exact prod_le_prod (fun _ _ => abs_nonneg _) fun i hi => single_le_sum (f:=fun j => |w j (x i)|) (fun _ _ => abs_nonneg _) hi
lemma prod_up (w : E → ℝ) (x : Fin n → E) (i y) : ∏ j, w (update x i y j)=w y*∏ j ∈ univ.erase i, w (x j) := by
  rw [←mul_prod_erase _ _ (mem_univ i),update_self]; congr 1; /-> ⊢ ∏ x_1 ∈ univ.erase i, w (update x i y x_1) = ∏ j ∈ univ.erase i, w (x j) -/ exact prod_congr rfl fun j hj => by rw [update_of_ne (ne_of_mem_erase hj)]
lemma Dec.sl (h : Dec f) (x i) : BI fun y => f (update x i y) := by
  obtain ⟨D,d⟩ := h.bi.b.b
  --> D : ℝ;  d : ∀ (x : Fin n → E), |f x| ≤ D
  obtain ⟨m,C,w,c,b,p,h⟩ := h
  --> m : Measurable f;  C : ℝ;  w : E → ℝ;  c : 0 ≤ C;  b : BI w;  p : ∀ (y : E), 0 ≤ w y
  --> h : ∀ (x : Fin n → E), |f x| ≤ C * ∏ i, w (x i)
  have M := m.comp (measurable_update x (a:=i))
  --> M : Measurable (f ∘ update x i)
  exact ⟨⟨M,D,fun _ => d _⟩,((b.i.mul_const (∏ j ∈ univ.erase i, w (x j))).const_mul C).mono' M.aestronglyMeasurable (ae_of_all _ fun y => (h _).trans_eq (by rw [prod_up]))⟩
def Pr (u : E → ℝ) (i : Fin n) (f : (Fin n → E) → ℝ) (x : Fin n → E) := u (x i)*ip u fun y => f (update x i y)
lemma Dec.pr (h : Dec f) (U : BI u) (i) : Dec (Pr u i f) := by
  obtain ⟨m,C,w,c,b,p,h⟩ := h
  --> m : Measurable f;  C : ℝ;  w : E → ℝ;  c : 0 ≤ C;  b : BI w;  p : ∀ (y : E), 0 ≤ w y
  --> h : ∀ (x : Fin n → E), |f x| ≤ C * ∏ i, w (x i)
  have um := U.b.m
  --> um : Measurable u
  have M : Measurable (Pr u i f) := (um.comp (measurable_pi_apply i)).mul (StronglyMeasurable.integral_prod_right' (f:=fun z : (Fin n → E) × E => u z.2*f (update z.1 i z.2)) (Measurable.stronglyMeasurable (by fun_prop))).measurable
  obtain ⟨_,D,v,d,vb,vp,k⟩ := (Dec.prod (w:=fun j => if j=i then fun y => |u y| else w) fun j => by split_ifs; exacts [U.abs,b]).mul (Bd.const (C*ip (fun y => |u y|) w))
  --> m✝ : Measurable fun x => C * ip (fun y => |u y|) w * ∏ i_1, (if i_1 = i then fun y => |u y| else w) (x i_1)
  --> D : ℝ;  v : E → ℝ;  d : 0 ≤ D;  vb : BI v;  vp : ∀ (y : E), 0 ≤ v y
  --> k : ∀ (x : Fin n → E), |C * ip (fun y => |u y|) w * ∏ i_1, (if i_1 = i then fun y => |u y| else w) (x i_1)| ≤ D * ∏ i, v (x i)
  refine ⟨M,D,v,d,vb,vp,fun x => le_trans (le_trans ?_ (le_abs_self _)) (k x)⟩
  --> x : Fin n → E
  --> ⊢ |Pr u i f x| ≤ C * ip (fun y => |u y|) w * ∏ i_1, (if i_1 = i then fun y => |u y| else w) (x i_1)
  have J := (U.abs.hi b).mul (C*∏ j ∈ univ.erase i, w (x j))
  --> J : HI (fun x_1 => (C * ∏ j ∈ univ.erase i, w (x j)) * (|u x_1| * w x_1)) ((C * ∏ j ∈ univ.erase i, w (x j)) * ip (fun x => |u x|) w)
  have := norm_integral_le_of_norm_le (f:=fun y => u y*f (update x i y)) J.i (ae_of_all _ fun y => by
    --> y : E  ⊢ ‖u y * f (update x i y)‖ ≤ (C * ∏ j ∈ univ.erase i, w (x j)) * (|u y| * w y)
    rw [norm_mul]; /-> ⊢ ‖u y‖ * ‖f (update x i y)‖ ≤ (C * ∏ j ∈ univ.erase i, w (x j)) * (|u y| * w y) -/ exact (mul_le_mul_of_nonneg_left (h _) (abs_nonneg _)).trans_eq (by rw [prod_up]; /-> ⊢ |u y| * (C * (w y * ∏ j ∈ univ.erase i, w (x j))) = (C * ∏ j ∈ univ.erase i, w (x j)) * (|u y| * w y) -/ ring))
  --> this : ‖∫ (x_1 : E), u x_1 * f (update x i x_1)‖ ≤ ∫ (x_1 : E), (C * ∏ j ∈ univ.erase i, w (x j)) * (|u x_1| * w x_1)
  rw [J.e] at this
  --> this : ‖∫ (x_1 : E), u x_1 * f (update x i x_1)‖ ≤ (C * ∏ j ∈ univ.erase i, w (x j)) * ip (fun x => |u x|) w
  rw [Pr,abs_mul,←mul_prod_erase _ _ (mem_univ i),prod_congr rfl (g:=fun j => w (x j)) fun j hj => by rw [if_neg (ne_of_mem_erase hj)],if_pos rfl]
  --> ⊢ |u (x i)| * |ip u fun y => f (update x i y)| ≤ C * ip (fun y => |u y|) w * (|u (x i)| * ∏ j ∈ univ.erase i, w (x j))
  exact (mul_le_mul_of_nonneg_left this (abs_nonneg _)).trans_eq (by ring)
lemma pr_sl (h : Dec f) (U : BI u) (x i) : HI (fun y => f (update x i y)*Pr u i f (update x i y)) ((ip u fun y => f (update x i y))^2) :=
  ((U.hi (h.sl x i)).mul (ip u fun y => f (update x i y))).cv (fun y => by simp only [Pr,update_self,update_idem]; ring) (sq _)
lemma pr_adj (h : Dec f) (k : Dec g) (U : BI u) (i) : ip (Pr u i f) g=ip f (Pr u i g) := by
  have b : Bd fun z : (Fin n → E) × E => u (z.1 i)*g (update z.1 i z.2) :=
    Bd.mul ⟨U.b.m.comp (by fun_prop),U.b.b.imp fun _ h _ => h _⟩ ⟨k.m.comp (by fun_prop),k.bi.b.b.imp fun _ h _ => h _⟩
  have := (swp_hi i (b.int (h.bi.i.mul_prod U.i))).e
  --> this : ∫ (x : Fin n → E) (y : E), u ((update x i y, x i).1 i) * g (update (update x i y, x i).1 i (update x i y, x i).2) * (f (update x i y, x i).1 * u (update x i y, x i).2) = ∫ (x : Fin n → E) (y : E), u ((x, y).1 i) * g (update (x, y).1 i (x, y).2) * (f (x, y).1 * u (x, y).2)
  simp only [update_self,update_idem,update_eq_self] at this
  --> this : ∫ (x : Fin n → E) (y : E), u y * g x * (f (update x i y) * u (x i)) = ∫ (x : Fin n → E) (y : E), u (x i) * g (update x i y) * (f x * u y)
  simp only [ip,Pr,←integral_const_mul,←integral_mul_const]
  --> ⊢ ∫ (x : Fin n → E) (a : E), u (x i) * (u a * f (update x i a)) * g x = ∫ (x : Fin n → E) (a : E), f x * (u (x i) * (u a * g (update x i a)))
  refine Eq.trans ?_ (this.trans ?_) <;> (congr 1; ext x; congr 1; ext y; ring)
lemma pr_two (h : Dec f) (U : BI u) {i j} (ij : i≠j) (x) : Pr u i (Pr u j f) x=u (x i)*u (x j)*∫ z : E × E, f (update (update x i z.1) j z.2)*(u z.1*u z.2) := by
  have b : Bd fun z : E × E => f (update (update x i z.1) j z.2) := ⟨h.m.comp (by fun_prop),h.bi.b.b.imp fun _ h _ => h _⟩
  rw [Measure.volume_eq_prod,integral_prod _ (b.int (U.i.mul_prod U.i))]
  --> ⊢ Pr u i (Pr u j f) x = u (x i) * u (x j) * ∫ (x_1 : E) (y : E), f (update (update x i (x_1, y).1) j (x_1, y).2) * (u (x_1, y).1 * u (x_1, y).2)
  simp only [ip,Pr,←integral_const_mul,update_of_ne ij.symm]
  --> ⊢ ∫ (a : E) (a_1 : E), u (x i) * (u a * (u (x j) * (u a_1 * f (update (update x i a) j a_1)))) = ∫ (a : E) (a_1 : E), u (x i) * u (x j) * (f (update (update x i a) j a_1) * (u a * u a_1))
  congr 1; ext x; congr 1; ext y; /-> b : Bd fun z => f (update (update x✝ i z.1) j z.2);  x y : E  ⊢ u (x✝ i) * (u x * (u (x✝ j) * (u y * f (update (update x✝ i x) j y)))) = u (x✝ i) * u (x✝ j) * (f (update (update x✝ i x) j y) * (u x * u y)) -/ ring
def DD (E : Type) [MeasureSpace E] [SigmaFinite (volume : Measure E)] (n : ℕ) : Submodule ℝ ((Fin n → E) → ℝ) where
  carrier := {f | Dec f}
  add_mem' := Dec.add
  zero_mem' := ⟨measurable_const,0,_,le_rfl,BI.zero,by simp,by simp⟩
  smul_mem' c _ h := Dec.mul h (Bd.const c)
def BF : DD E n →ₗ[ℝ] DD E n →ₗ[ℝ] ℝ := LinearMap.mk₂ ℝ (fun f g => ip f.1 g.1)
  (fun f g h => ((((Dec.bi f.2).hi (Dec.bi h.2)).add ((Dec.bi g.2).hi (Dec.bi h.2))).fn fun x => add_mul _ _ _).e)
  (fun c f g => by simp [ip,mul_assoc,integral_const_mul])
  (fun f g h => ((((Dec.bi f.2).hi (Dec.bi g.2)).add ((Dec.bi f.2).hi (Dec.bi h.2))).fn fun x => mul_add _ _ _).e)
  (fun c f g => by simp [ip,mul_left_comm _ c,integral_const_mul])
def PL (U : Un u) (i : Fin n) : DD E n →ₗ[ℝ] DD E n where
  toFun f := ⟨Pr u i f.1,Dec.pr f.2 U.b i⟩
  map_add' f g := by
    --> ⊢ ⟨Pr u i ↑(f + g), ⋯⟩ = ⟨Pr u i ↑f, ⋯⟩ + ⟨Pr u i ↑g, ⋯⟩
    ext x; /-> x : Fin n → E  ⊢ ↑⟨Pr u i ↑(f + g), ⋯⟩ x = ↑(⟨Pr u i ↑f, ⋯⟩ + ⟨Pr u i ↑g, ⋯⟩) x -/ simp [Pr,ip,mul_add,integral_add (U.b.mul (Dec.sl f.2 x i)).i (U.b.mul (Dec.sl g.2 x i)).i]
  map_smul' c f := by ext x; /-> x : Fin n → E  ⊢ ↑⟨Pr u i ↑(c • f), ⋯⟩ x = ↑((RingHom.id ℝ) c • ⟨Pr u i ↑f, ⋯⟩) x -/ simp [Pr,ip,mul_left_comm _ c,integral_const_mul]
lemma PL_adj (U : Un u) (i) (f g : DD E n) : BF (PL U i f) g=BF f (PL U i g) := pr_adj f.2 g.2 U.b i
lemma PL_id (U : Un u) (i) (f : DD E n) : PL U i (PL U i f)=PL U i f := by
  ext x; show Pr u i (Pr u i f.1) x=Pr u i f.1 x
  --> x : Fin n → E
  simp only [Pr,update_self,update_idem]; congr 1
  --> ⊢ (ip u fun y => u y * ip u fun y => ↑f (update x i y)) = ip u fun y => ↑f (update x i y)
  exact (((U.b.hi U.b).mul (ip u fun y => f.1 (update x i y))).cv (fun y => by ring) (by rw [U.n,mul_one])).e
lemma PL_comm (U : Un u) (i j) (f : DD E n) : PL U i (PL U j f)=PL U j (PL U i f) := by
  by_cases h : i=j; /-> h : i = j -/ rw [h]
  --> h : ¬i = j
  ext x; show Pr u i (Pr u j f.1) x=Pr u j (Pr u i f.1) x
  --> x : Fin n → E
  rw [pr_two f.2 U.b h,pr_two f.2 U.b (Ne.symm h),Measure.volume_eq_prod,←integral_prod_swap]
  --> ⊢ u (x i) * u (x j) * ∫ (z : E × E), ↑f (update (update x i z.swap.1) j z.swap.2) * (u z.swap.1 * u z.swap.2) ∂volume.prod volume = u (x j) * u (x i) * ∫ (z : E × E), ↑f (update (update x j z.1) i z.2) * (u z.1 * u z.2) ∂volume.prod volume
  simp only [Prod.swap,update_comm h,mul_comm]
lemma pr_tw (h : Dec f) (U : BI u) {v : E → ℝ} (V : BI v) {i j} (ij : i≠j) (x) : Pr u i (Pr v j f) x=u (x i)*v (x j)*∫ z : E × E, f (update (update x i z.1) j z.2)*(u z.1*v z.2) := by
  have b : Bd fun z : E × E => f (update (update x i z.1) j z.2) := ⟨h.m.comp (by fun_prop),h.bi.b.b.imp fun _ h _ => h _⟩
  rw [Measure.volume_eq_prod,integral_prod _ (b.int (U.i.mul_prod V.i))]
  --> ⊢ Pr u i (Pr v j f) x = u (x i) * v (x j) * ∫ (x_1 : E) (y : E), f (update (update x i (x_1, y).1) j (x_1, y).2) * (u (x_1, y).1 * v (x_1, y).2)
  simp only [ip,Pr,←integral_const_mul,update_of_ne ij.symm]
  --> ⊢ ∫ (a : E) (a_1 : E), u (x i) * (u a * (v (x j) * (v a_1 * f (update (update x i a) j a_1)))) = ∫ (a : E) (a_1 : E), u (x i) * v (x j) * (f (update (update x i a) j a_1) * (u a * v a_1))
  congr 1; ext x; congr 1; ext y; /-> b : Bd fun z => f (update (update x✝ i z.1) j z.2);  x y : E  ⊢ u (x✝ i) * (u x * (v (x✝ j) * (v y * f (update (update x✝ i x) j y)))) = u (x✝ i) * v (x✝ j) * (f (update (update x✝ i x) j y) * (u x * v y)) -/ ring
lemma PL_com (U : Un u) {v : E → ℝ} (V : Un v) {i j : Fin n} (h : i≠j) (f : DD E n) : PL U i (PL V j f)=PL V j (PL U i f) := by
  ext x; show Pr u i (Pr v j f.1) x=Pr v j (Pr u i f.1) x
  --> x : Fin n → E
  rw [pr_tw f.2 U.b V.b h,pr_tw f.2 V.b U.b (Ne.symm h),Measure.volume_eq_prod,←integral_prod_swap]
  --> ⊢ u (x i) * v (x j) * ∫ (z : E × E), ↑f (update (update x i z.swap.1) j z.swap.2) * (u z.swap.1 * v z.swap.2) ∂volume.prod volume = v (x j) * u (x i) * ∫ (z : E × E), ↑f (update (update x j z.1) i z.2) * (v z.1 * u z.2) ∂volume.prod volume
  simp only [Prod.swap,update_comm h,mul_comm]
lemma PL_zero (U : Un u) {i j} (h : i≠j) (f : DD E n) (p : ∀ x, f.1 (x ∘ Equiv.swap i j)= -f.1 x) : PL U i (PL U j f)=0 := by
  ext x; show Pr u i (Pr u j f.1) x=0
  --> x : Fin n → E
  have c : Pr u i (Pr u j f.1) x=Pr u j (Pr u i f.1) x := congrArg (fun g : DD E n => g.1 x) (PL_comm U i j f)
  have e (y z : E) : f.1 (update (update x j y) i z)= -f.1 (update (update x i y) j z) := by
    rw [←p (update (update x i y) j z)]; refine congrArg f.1 (funext fun k => ?_); simp only [comp,update_apply,Equiv.swap_apply_def]; /-> k : Fin n  ⊢ (if k = i then z else if k = j then y else x k) = if (if k = i then j else if k = j then i else k) = j then z else if (if k = i then j else if k = j then i else k) = i then y else x (if k = i then j else if k = j then i else k) -/ grind
  simp only [pr_two f.2 U.b h,pr_two f.2 U.b h.symm,e,neg_mul,integral_neg] at c ⊢; /-> c : u (x i) * u (x j) * ∫ (z : E × E), ↑f (update (update x i z.1) j z.2) * (u z.1 * u z.2) = u (x j) * u (x i) * -∫ (a : E × E), ↑f (update (update x i a.1) j a.2) * (u a.1 * u a.2)  ⊢ u (x i) * u (x j) * ∫ (z : E × E), ↑f (update (update x i z.1) j z.2) * (u z.1 * u z.2) = 0 -/ linarith
lemma BF_nn (f : DD E n) : 0 ≤ BF f f := ip_nn _
lemma comm2 (A C : DD E n →ₗ[ℝ] DD E n) (f) (a : ∀ f g, BF (A f) g=BF f (A g)) (c : ∀ f g, BF (C f) g=BF f (C g)) (m : ∀ f, C (A f)=A (C f)) (aa : A (A f)=A f) (c' : C (C f)=C f) : BF f (A f)+BF f (C f)-BF f f ≤ BF f (A (C f)) := by
  have e : A (A (C f))=A (C f) := by rw [←m,←m,aa]
  have := BF_nn (f-A f-C f+A (C f))
  --> this : 0 ≤ (BF (f - A f - C f + A (C f))) (f - A f - C f + A (C f))
  simp only [map_add,map_sub,LinearMap.add_apply,LinearMap.sub_apply,a,c,m,aa,c',e] at this; /-> this : 0 ≤ (BF f) f - (BF f) (A f) - (BF f) (C f) + (BF f) (A (C f)) - ((BF f) (A f) - (BF f) (A f) - (BF f) (A (C f)) + (BF f) (A (C f))) - ((BF f) (C f) - (BF f) (A (C f)) - (BF f) (C f) + (BF f) (A (C f))) + ((BF f) (A (C f)) - (BF f) (A (C f)) - (BF f) (A (C f)) + (BF f) (A (C f))) -/ linarith
def Anti (s : Finset (Fin n)) (f : (Fin n → E) → ℝ) := ∀ i ∈ s, ∀ j ∈ s, i≠j → ∀ x, f (x ∘ Equiv.swap i j)= -f x
lemma N_id (U : Un u) {s} (f : DD E n) (p : Anti s f.1) : (∑ i ∈ s, PL U i) ((∑ i ∈ s, PL U i) f)=(∑ i ∈ s, PL U i) f := by
  simp only [LinearMap.sum_apply]; refine sum_congr rfl fun i hi => ?_
  --> i : Fin n;  hi : i ∈ s  ⊢ (PL U i) (∑ d ∈ s, (PL U d) f) = (PL U i) f
  rw [map_sum,sum_eq_single_of_mem i hi fun j hj h => PL_zero U h.symm f (p i hi j hj h.symm),PL_id]
lemma N_adj (U : Un u) (s : Finset (Fin n)) (f g : DD E n) : BF ((∑ i ∈ s, PL U i) f) g=BF f ((∑ i ∈ s, PL U i) g) := by simp only [LinearMap.sum_apply,map_sum,PL_adj]
lemma pauli1 (U : Un u) (h : Dec f) {s} (p : Anti s f) : ∑ i ∈ s, ip f (Pr u i f) ≤ ip f f := by
  let F : DD E n := ⟨f,h⟩
  have := BF_nn (F-(∑ i ∈ s, PL U i) F)
  --> this : 0 ≤ (BF (F - (∑ i ∈ s, PL U i) F)) (F - (∑ i ∈ s, PL U i) F)
  simp only [map_sub,LinearMap.sub_apply,N_adj,N_id U F p,sub_self,sub_zero,sub_nonneg] at this
  --> this : (BF F) ((∑ i ∈ s, PL U i) F) ≤ (BF F) F
  simp only [LinearMap.sum_apply,map_sum] at this; /-> this : ∑ x ∈ s, (BF F) ((PL U x) F) ≤ (BF F) F -/ exact this
lemma pauli2 (U : Un u) (h : Dec f) {s t} (p : Anti s f) (q : Anti t f) : ∑ i ∈ s, ip f (Pr u i f)+∑ i ∈ t, ip f (Pr u i f)-ip f f ≤ ∑ j ∈ t, ∑ i ∈ s, ip f (Pr u i (Pr u j f)) := by
  let F : DD E n := ⟨f,h⟩
  have := comm2 _ _ F (N_adj U s) (N_adj U t) (fun f => by simp only [LinearMap.sum_apply,map_sum]; rw [sum_comm]; exact sum_congr rfl fun _ _ => sum_congr rfl fun _ _ => PL_comm ..) (N_id U F p) (N_id U F q)
  --> this : (BF F) ((∑ i ∈ s, PL U i) F) + (BF F) ((∑ i ∈ t, PL U i) F) - (BF F) F ≤ (BF F) ((∑ i ∈ s, PL U i) ((∑ i ∈ t, PL U i) F))
  simp only [LinearMap.sum_apply,map_sum] at this; /-> this : ∑ x ∈ s, (BF F) ((PL U x) F) + ∑ x ∈ t, (BF F) ((PL U x) F) - (BF F) F ≤ ∑ x ∈ t, ∑ x_1 ∈ s, (BF F) ((PL U x_1) ((PL U x) F)) -/ exact this
lemma efron (u : Fin 3 → E → ℝ) (U : ∀ i, Un (u i)) {f : (Fin 3 → E) → ℝ} (h : Dec f) : ∑ i, ip f (Pr (u i) i f)-2*ip f f ≤ ip f (Pr (u 0) 0 (Pr (u 1) 1 (Pr (u 2) 2 f))) := by
  let F : DD E 3 := ⟨f,h⟩
  have a := comm2 (PL (U 1) 1) (PL (U 2) 2) F (PL_adj _ _) (PL_adj _ _) (PL_com _ _ (by decide)) (PL_id ..) (PL_id ..)
  --> a : (BF F) ((PL ⋯ 1) F) + (BF F) ((PL ⋯ 2) F) - (BF F) F ≤ (BF F) ((PL ⋯ 1) ((PL ⋯ 2) F))
  have c1 := PL_com (U 1) (U 0) (show (1:Fin 3)≠0 by decide)
  --> c1 : ∀ (f : ↥(DD E 3)), (PL ⋯ 1) ((PL ⋯ 0) f) = (PL ⋯ 0) ((PL ⋯ 1) f)
  have c2 := PL_com (U 2) (U 0) (show (2:Fin 3)≠0 by decide)
  --> c2 : ∀ (f : ↥(DD E 3)), (PL ⋯ 2) ((PL ⋯ 0) f) = (PL ⋯ 0) ((PL ⋯ 2) f)
  have c3 := PL_com (U 2) (U 1) (show (2:Fin 3)≠1 by decide)
  --> c3 : ∀ (f : ↥(DD E 3)), (PL ⋯ 2) ((PL ⋯ 1) f) = (PL ⋯ 1) ((PL ⋯ 2) f)
  have b := comm2 (PL (U 0) 0) (PL (U 1) 1 ∘ₗ PL (U 2) 2) F (PL_adj _ _) (by intros; simp only [LinearMap.comp_apply,PL_adj,c3]) (by intros; simp only [LinearMap.comp_apply,c1,c2]) (PL_id ..) (by simp only [LinearMap.comp_apply,c3,PL_id])
  --> b : (BF F) ((PL ⋯ 0) F) + (BF F) ((PL ⋯ 1 ∘ₗ PL ⋯ 2) F) - (BF F) F ≤ (BF F) ((PL ⋯ 0) ((PL ⋯ 1 ∘ₗ PL ⋯ 2) F))
  show ∑ i, BF F (PL (U i) i F)-2*BF F F ≤ BF F (PL (U 0) 0 (PL (U 1) 1 (PL (U 2) 2 F)))
  simp only [LinearMap.comp_apply] at b; rw [Fin.sum_univ_three]; /-> b : (BF F) ((PL ⋯ 0) F) + (BF F) ((PL ⋯ 1) ((PL ⋯ 2) F)) - (BF F) F ≤ (BF F) ((PL ⋯ 0) ((PL ⋯ 1) ((PL ⋯ 2) F)))  ⊢ (BF F) ((PL ⋯ 0) F) + (BF F) ((PL ⋯ 1) F) + (BF F) ((PL ⋯ 2) F) - 2 * (BF F) F ≤ … -/ linarith
end

end
noncomputable section
open MeasureTheory Numerics Real Function Filter Topology
open Finset hiding max min
set_option maxHeartbeats 1000000
section
variable {E : Type} [NormedAddCommGroup E] [NormedSpace ℝ E] [FiniteDimensional ℝ E] [MeasureSpace E] [BorelSpace E] [IsFiniteMeasureOnCompacts (volume : Measure E)] {f b : E → ℝ}
structure Test (f : E → ℝ) : Prop where
  s : ContDiff ℝ (⊤:ℕ∞) f
  c : HasCompactSupport f
lemma cc_bi (h : Continuous f) (c : HasCompactSupport f) : BI f := ⟨⟨h.measurable,h.bounded_above_of_compact_support c⟩,h.integrable_of_hasCompactSupport c⟩
lemma Test.bi (h : Test f) : BI f := cc_bi h.s.continuous h.c
lemma Test.di (h : Test f) (v) : BI fun x => fderiv ℝ f x v := cc_bi ((h.s.continuous_fderiv (by simp)).clm_apply continuous_const) (h.c.fderiv_apply ℝ v)
def sc (n : ℕ) : ℝ := 1/(n+1)
lemma sc_lim : Tendsto sc atTop (𝓝 0) := tendsto_one_div_add_atTop_nhds_zero_nat
def cut (b f : E → ℝ) (n : ℕ) (x : E) := b (sc n • x)*f x
lemma Bd.sc (h : Bd b) (n) : Bd fun x => b (sc n • x) := ⟨h.m.comp (by fun_prop),h.b.imp fun _ h _ => h _⟩
lemma cut_test (h : Test b) (s : ContDiff ℝ (⊤:ℕ∞) f) (n) : Test (cut b f n) := ⟨(h.s.comp (by fun_prop)).mul s,(h.c.comp_smul (show sc n≠0 by unfold sc; positivity)).mul_right⟩
lemma cut_lim (h : Bd b) (c : Continuous b) (i : Integrable f) : Tendsto (fun n => ∫ x, b (sc n • x)*f x) atTop (𝓝 (b 0*∫ x, f x)) := by
  obtain ⟨C,k⟩ := h.b
  --> C : ℝ;  k : ∀ (x : E), |b x| ≤ C
  rw [←integral_const_mul]
  --> ⊢ Tendsto (fun n => ∫ (x : E), b (sc n • x) * f x) atTop (𝓝 (∫ (a : E), b 0 * f a))
  refine tendsto_integral_of_dominated_convergence _ (fun n => ((h.sc n).int i).1) (i.norm.const_mul C) (fun n => ae_of_all _ fun x => by rw [norm_mul]; exact mul_le_mul_of_nonneg_right (k _) (norm_nonneg _)) (ae_of_all _ fun x => ?_)
  --> x : E  ⊢ Tendsto (fun n => b (sc n • x) * f x) atTop (𝓝 (b 0 * f x))
  exact ((c.tendsto 0).comp (by simpa using sc_lim.smul_const x)).mul_const _
lemma cut_pot (h : Test b) (o : b 0=1) (V : E → ℝ) (i : Integrable fun x => V x*f x^2) : Tendsto (fun n => ∫ x, V x*cut b f n x^2) atTop (𝓝 (∫ x, V x*f x^2)) := by
  have := cut_lim (h.bi.b.mul h.bi.b) (h.s.continuous.mul h.s.continuous) i
  --> this : Tendsto (fun n => ∫ (x : E), b (sc n • x) * b (sc n • x) * (V x * f x ^ 2)) atTop (𝓝 (b 0 * b 0 * ∫ (x : E), V x * f x ^ 2))
  simp only [o,one_mul] at this
  --> this : Tendsto … atTop (𝓝 (∫ (x : E), V x * f x ^ 2))
  exact this.congr fun n => by congr 1; ext x; unfold cut; /-> n : ℕ;  x : E  ⊢ b (sc n • x) * b (sc n • x) * (V x * f x ^ 2) = V x * (b (sc n • x) * f x) ^ 2 -/ ring
lemma cut_kin (h : Test b) (o : b 0=1) (d : Differentiable ℝ f) (v) (i : BI f) (j : BI fun x => fderiv ℝ f x v) : Tendsto (fun n => ∫ x, fderiv ℝ (cut b f n) x v^2) atTop (𝓝 (∫ x, fderiv ℝ f x v^2)) := by
  have c := h.s.continuous
  --> c : Continuous[PseudoMetricSpace.toUniformSpace.toTopologicalSpace, _] b
  have e : Continuous fun x => fderiv ℝ b x v := (h.s.continuous_fderiv (by simp)).clm_apply continuous_const
  have B := h.bi.b; have D := (h.di v).b
  --> B : Bd b;  D : Bd fun x => (fderiv ℝ b x) v
  have := ((cut_lim (B.mul B) (c.mul c) (j.mul j).i).add ((sc_lim.const_mul 2).mul (cut_lim (B.mul D) (c.mul e) (i.mul j).i))).add ((sc_lim.mul sc_lim).mul (cut_lim (D.mul D) (e.mul e) (i.mul i).i))
  simp only [o,one_mul,mul_zero,zero_mul,add_zero] at this
  --> this : Tendsto (fun x => ((∫ (x_1 : E), b (sc x • x_1) * b (sc x • x_1) * ((fderiv ℝ f x_1) v * (fderiv ℝ f x_1) v)) + 2 * sc x * ∫ (x_1 : E), b (sc x • x_1) * (fderiv ℝ b (sc x • x_1)) v * (f x_1 * (fderiv ℝ f x_1) v)) + sc x * sc x * ∫ (x_1 : E), (fderiv ℝ b (sc x • x_1)) v * (fderiv ℝ b (sc x • x_1)) v * (f x_1 * f x_1)) atTop (𝓝 (∫ (x : E), (fderiv ℝ f x) v * (fderiv ℝ f x) v))
  simp only [sq]
  --> ⊢ Tendsto (fun n => ∫ (x : E), (fderiv ℝ (cut b f n) x) v * (fderiv ℝ (cut b f n) x) v) atTop (𝓝 (∫ (x : E), (fderiv ℝ f x) v * (fderiv ℝ f x) v))
  refine this.congr fun n => (HI.fn (((HI.of (((B.mul B).sc n).int (j.mul j).i)).add ((HI.of (((B.mul D).sc n).int (i.mul j).i)).mul (2*sc n))).add ((HI.of (((D.mul D).sc n).int (i.mul i).i)).mul (sc n*sc n))) fun x => ?_).e.symm
  --> n : ℕ;  x : E
  --> ⊢ … = b (sc n • x) * b (sc n • x) * ((fderiv ℝ f x) v * (fderiv ℝ f x) v) + 2 * sc n * (b (sc n • x) * (fderiv ℝ b (sc n • x)) v * (f x * (fderiv ℝ f x) v)) + sc n * sc n * ((fderiv ℝ b (sc n • x)) v * (fderiv ℝ b (sc n • x)) v * (f x * f x))
  have : HasFDerivAt (cut b f n) _ x := ((h.s.differentiable (by simp) _).hasFDerivAt.comp x ((hasFDerivAt_id (𝕜:=ℝ) x).const_smul (sc n))).mul (d x).hasFDerivAt
  --> this : HasFDerivAt (cut b f n) ((b ∘ (sc n • id)) x • fderiv ℝ f x + f x • fderiv ℝ b ((sc n • id) x) ∘SL (sc n • ContinuousLinearMap.id ℝ E)) x
  rw [this.fderiv]; simp; /-> ⊢ (b (sc n • x) * (fderiv ℝ f x) v + f x * (sc n * (fderiv ℝ b (sc n • x)) v)) * (b (sc n • x) * (fderiv ℝ f x) v + f x * (sc n * (fderiv ℝ b (sc n • x)) v)) = … -/ ring
end
lemma Test.nice {f : Space → ℝ} (h : Test f) : Nice f := ⟨h.s,h.bi,fun _ => h.di _⟩
lemma sing (n : ℕ) (h : n<3) : ∃ k : Space → ℝ, Integrable k ∧ Measurable k ∧ (∀ x, 0 ≤ k x) ∧ ∀ x, 1/‖x‖^n ≤ 1+k x := by
  refine ⟨(Metric.ball 0 1).indicator fun x => 1/‖x‖^n,?_,Measurable.indicator (by fun_prop) measurableSet_ball,Set.indicator_nonneg fun _ _ => by positivity,fun x => ?_⟩
  --> ⊢ Integrable ((Metric.ball 0 1).indicator fun x => 1 / ‖x‖ ^ n) volume
  · rw [integrable_indicator_iff measurableSet_ball]
    --> ⊢ IntegrableOn (fun x => 1 / ‖x‖ ^ n) (Metric.ball 0 1) volume
    exact integrableOn_ball_of_norm_le_rpow (C:=1) (α:=n) (by simp) (by simpa using h) (ae_of_all _ fun x => by simp) (Measurable.aestronglyMeasurable (by fun_prop))
  --> x : Space  ⊢ 1 / ‖x‖ ^ n ≤ 1 + (Metric.ball 0 1).indicator (fun x => 1 / ‖x‖ ^ n) x
  · by_cases l : ‖x‖<1 <;> simp [l]
    --> l : ¬‖x‖ < 1  ⊢ (‖x‖ ^ n)⁻¹ ≤ 1
    exact inv_le_one_of_one_le₀ (one_le_pow₀ (not_lt.1 l))
lemma BI.sing {f : Space → ℝ} (b : BI f) (n : ℕ) (h : n<3) (c : Space) : Integrable fun x => 1/‖x-c‖^n*f x := by
  obtain ⟨k,i,_,_,l⟩ := _root_.sing n h
  --> k : Space → ℝ;  i : Integrable k volume;  left✝¹ : Measurable k;  left✝ : ∀ (x : Space), 0 ≤ k x
  --> l : ∀ (x : Space), 1 / ‖x‖ ^ n ≤ 1 + k x
  have := b.b.m
  --> this : Measurable f
  refine (b.abs.i.add (b.abs.b.int (i.comp_sub_right c))).mono' (Measurable.aestronglyMeasurable (by fun_prop)) (ae_of_all _ fun x => ?_)
  --> x : Space  ⊢ ‖1 / ‖x - c‖ ^ n * f x‖ ≤ ((fun x => |f x|) + fun x => |f x| * k (x - c)) x
  rw [norm_mul,norm_of_nonneg (by positivity),norm_eq_abs,Pi.add_apply]; /-> ⊢ 1 / ‖x - c‖ ^ n * |f x| ≤ |f x| + |f x| * k (x - c) -/ nlinarith [l (x-c),abs_nonneg (f x)]
lemma hardy {f : Space → ℝ} (h : Test f) (c) : ∫ x, 1/‖x-pt c‖^2*(f x*f x) ≤ 4*kin f f := by
  have N := h.nice
  --> N : Nice f
  have rn (x) : 0 ≤ rq c x := by unfold rq; /-> ⊢ 0 ≤ ∑ k, (x.ofLp k - c ↑k) ^ 2 -/ positivity
  have rs : ContDiff ℝ (⊤:ℕ∞) (rq c) := by unfold rq; /-> ⊢ ContDiff ℝ ↑⊤ fun x => ∑ k, (x.ofLp k - c ↑k) ^ 2 -/ fun_prop
  have I (d : ℝ) (p : 0<d) : Integrable fun x => 1/(rq c x+d)*(f x*f x) := (cc_bi ((continuous_const.div (rs.continuous.add continuous_const) fun x => (add_pos_of_nonneg_of_pos (rn x) p).ne').mul (h.s.mul h.s).continuous) h.c.mul_left.mul_left).i
  have key (d : ℝ) (p : 0<d) : ∫ x, 1/(rq c x+d)*(f x*f x) ≤ 4*kin f f := by
    have q (x) := add_pos_of_nonneg_of_pos (rn x) p
    --> q : ∀ (x : Space), 0 < rq c x + d
    let F (k : Fin 3) (x : Space) := (x k-c k)/(rq c x+d)
    have S (k) : ContDiff ℝ (⊤:ℕ∞) (F k) := ContDiff.div (by fun_prop) (rs.add contDiff_const) fun x => (q x).ne'
    have D (k) := (S k).differentiable (by simp)
    --> D : ∀ (k : Fin 3), Differentiable ℝ (F k)
    have Z (k) : HI (d1 k fun x => F k x*(f x*f x)) 0 := by
      have T : Test fun x => F k x*(f x*f x) := ⟨(S k).mul (h.s.mul h.s),h.c.mul_left.mul_left⟩
      exact ⟨(T.di _).i,by simpa [ip,d1] using ibp k (differentiable_const 1) (Bd.const 1) (by unfold d1; simpa using Bd.const 0) T.nice⟩
    have e (k x) : d1 k (F k) x=1/(rq c x+d)-2*F k x^2 := d1_line (D k x) (((x_line (c k) x k).div ((rq_line c x k).add_const d) (q _).ne').congr_deriv (by have := q x; simp [F]; /-> k : Fin 3;  x : Space;  this : 0 < rq c x + d  ⊢ (rq c x + d - (x.ofLp k - c ↑k) * (2 * (x.ofLp k - c ↑k))) / (rq c x + d) ^ 2 = (rq c x + d)⁻¹ - 2 * ((x.ofLp k - c ↑k) / (rq c x + d)) ^ 2 -/ field_simp))
    refine ((HI.of (I d p)).le (((HI.us fun k => (N.d k).hi (N.d k)).mul 4).add ((HI.us Z).mul 2)) fun x => ?_).trans_eq (by simp [kin])
    --> x : Space
    --> ⊢ 1 / (rq c x + d) * (f x * f x) ≤ 4 * ∑ i, d1 i f x * d1 i f x + 2 * ∑ i, d1 i (fun x => F i x * (f x * f x)) x
    have l : ∑ k, F k x^2 ≤ 1/(rq c x+d) := by
      simp only [F,div_pow,←sum_div]; change rq c x/_ ≤ _
      --> ⊢ rq c x / (rq c x + d) ^ 2 ≤ 1 / (rq c x + d)
      rw [div_le_div_iff₀ (pow_pos (q x) 2) (q x)]; /-> ⊢ rq c x * (rq c x + d) ≤ 1 * (rq c x + d) ^ 2 -/ nlinarith [q x]
    have m : 0 ≤ ∑ k, (2*d1 k f x+F k x*f x)^2 := by positivity
    simp only [d1_mul (D _) (N.df.fun_mul N.df),d1_mul N.df N.df,e,Fin.sum_univ_three] at l m ⊢
    --> l : F 0 x ^ 2 + F 1 x ^ 2 + F 2 x ^ 2 ≤ 1 / (rq c x + d)
    --> m : 0 ≤ (2 * d1 0 f x + F 0 x * f x) ^ 2 + (2 * d1 1 f x + F 1 x * f x) ^ 2 + (2 * d1 2 f x + F 2 x * f x) ^ 2
    --> ⊢ 1 / (rq c x + d) * (f x * f x) ≤ 4 * (d1 0 f x * d1 0 f x + d1 1 f x * d1 1 f x + d1 2 f x * d1 2 f x) + 2 * (F 0 x * (f x * d1 0 f x + f x * d1 0 f x) + f x * f x * (1 / (rq c x + d) - 2 * F 0 x ^ 2) + (F 1 x * (f x * d1 1 f x + f x * d1 1 f x) + f x * f x * (1 / (rq c x + d) - 2 * F 1 x ^ 2)) + (F 2 x * (f x * d1 2 f x + f x * d1 2 f x) + f x * f x * (1 / (rq c x + d) - 2 * F 2 x ^ 2)))
    have l' := mul_le_mul_of_nonneg_right l (mul_self_nonneg (f x))
    --> l' : (F 0 x ^ 2 + F 1 x ^ 2 + F 2 x ^ 2) * (f x * f x) ≤ 1 / (rq c x + d) * (f x * f x)
    linarith
  have p (n) : 0<sc n := by unfold sc; /-> ⊢ 0 < 1 / (↑n + 1) -/ positivity
  have ae : ∀ᵐ x : Space, 0<‖x-pt c‖ := by filter_upwards [volume.ae_ne (pt c)] with x h using norm_pos_iff.2 (sub_ne_zero.2 h)
  refine le_of_tendsto' (tendsto_integral_of_dominated_convergence _ (fun n => (I _ (p n)).1) ((N.b.mul N.b).sing 2 (by decide) (pt c)) (fun n => ae.mono fun x hx => ?_) (ae.mono fun x hx => ?_)) fun n => key _ (p n)
  --> n : ℕ;  x : Space;  hx : 0 < ‖x - pt c‖
  --> ⊢ ‖1 / (rq c x + sc n) * (f x * f x)‖ ≤ 1 / ‖x - pt c‖ ^ 2 * (f x * f x)
  · have := p n; rw [←rq_pt,←sq,norm_of_nonneg (by positivity)]; gcongr; /-> this : 0 < sc n  ⊢ ‖x - pt c‖ ^ 2 ≤ ‖x - pt c‖ ^ 2 + sc n -/ linarith
  --> x : Space;  hx : 0 < ‖x - pt c‖
  --> ⊢ Tendsto (fun n => 1 / (rq c x + sc n) * (f x * f x)) atTop (𝓝 (1 / ‖x - pt c‖ ^ 2 * (f x * f x)))
  · rw [←rq_pt]; /-> ⊢ Tendsto (fun n => 1 / (‖x - pt c‖ ^ 2 + sc n) * (f x * f x)) atTop (𝓝 (1 / ‖x - pt c‖ ^ 2 * (f x * f x))) -/ exact (tendsto_const_nhds.div (by simpa using sc_lim.const_add (‖x-pt c‖^2)) (by positivity)).mul_const _
def Cell (i : ℕ) (r : ℝ) := i<ng+1 ∧ 0 ≤ gr i ∧ gr i ≤ r ∧ (i<ng → r ≤ gr (i+1))
variable [FF]
lemma cell {r} (h : 0 ≤ r) : ∃ i, Cell i r := by
  have (n : ℕ) : n ≤ ng → ∃ i, i<n+1 ∧ 0 ≤ gr i ∧ gr i ≤ r ∧ (i<n → r ≤ gr (i+1)) := by
    induction n with
    --> ⊢ 0 ≤ ng → ∃ i < 0 + 1, 0 ≤ gr i ∧ gr i ≤ r ∧ (i < 0 → r ≤ gr (i + 1))
    | zero => exact fun _ => ⟨0,by simp [f_misc.2.1,h]⟩
    | succ n ih =>
      --> ih : n ≤ ng → ∃ i < n + 1, 0 ≤ gr i ∧ gr i ≤ r ∧ (i < n → r ≤ gr (i + 1))
      --> ⊢ n + 1 ≤ ng → ∃ i < n + 1 + 1, 0 ≤ gr i ∧ gr i ≤ r ∧ (i < n + 1 → r ≤ gr (i + 1))
      intro l
      --> l : n + 1 ≤ ng
      by_cases k : gr (n+1) ≤ r
      --> k : gr (n + 1) ≤ r
      · exact ⟨n+1,by omega,(f_gr n l).le,k,by simp⟩
      --> k : ¬gr (n + 1) ≤ r
      · obtain ⟨i,a⟩ := ih (by omega); /-> i : ℕ;  a : i < n + 1 ∧ 0 ≤ gr i ∧ gr i ≤ r ∧ (i < n → r ≤ gr (i + 1)) -/ exact ⟨i,by grind⟩
  exact this _ le_rfl
lemma Cell.lw {i r a} (h : Cell i r) (p : 0 ≤ a) (w) : low w a i ≤ w*exp (-a*r^2) := by
  obtain ⟨_,b,c,d⟩ := h
  --> left✝ : i < ng + 1;  b : 0 ≤ gr i;  c : gr i ≤ r;  d : i < ng → r ≤ gr (i + 1)
  have := b.trans c
  --> this : 0 ≤ r
  unfold low; simp only [neg_mul]; split_ifs with x y z
  --> x : w ≤ 0  ⊢ w * rexp (-(a * gr i ^ 2)) ≤ w * rexp (-(a * r ^ 2))
  · apply mul_le_mul_of_nonpos_left _ x; /-> ⊢ rexp (-(a * r ^ 2)) ≤ rexp (-(a * gr i ^ 2)) -/ gcongr
  --> x : ¬w ≤ 0;  y : i < ng  ⊢ w * rexp (-(a * gr (i + 1) ^ 2)) ≤ w * rexp (-(a * r ^ 2))
  · have := d y; have := (not_le.1 x).le; /-> this✝ : r ≤ gr (i + 1);  this : 0 ≤ w -/ gcongr
  --> x : ¬w ≤ 0;  y : ¬i < ng;  z : a ≤ 0  ⊢ w ≤ w * rexp (-(a * r ^ 2))
  · simp [le_antisymm z p]
  --> x : ¬w ≤ 0;  y : ¬i < ng;  z : ¬a ≤ 0  ⊢ 0 ≤ w * rexp (-(a * r ^ 2))
  · have := not_le.1 x; /-> this : 0 < w -/ positivity
lemma Cell.inv {i r} (h : Cell i r) (p : 0<r) : 0 ≤ iv i ∧ iv i ≤ 1/r := by
  unfold iv; split_ifs with x
  --> x : i < ng  ⊢ 0 ≤ 1 / gr (i + 1) ∧ 1 / gr (i + 1) ≤ 1 / r
  · exact ⟨(one_div_pos.2 (f_gr i x)).le,one_div_le_one_div_of_le p (h.2.2.2 x)⟩
  --> x : ¬i < ng  ⊢ 0 ≤ 0 ∧ 0 ≤ 1 / r
  · exact ⟨le_rfl,by positivity⟩
omit [FF] in
lemma rle {n} {f g : ℕ → ℝ} (h : ∀ i<n, f i ≤ g i) : ∑ i ∈ range n, f i ≤ ∑ i ∈ range n, g i := sum_le_sum fun i hi => h i (mem_range.1 hi)
lemma c_pd {r : ℝ} (h : 0 ≤ r) : 0 ≤ ∑ k ∈ range nw, ww k*exp (-ws k*r^2) := by
  obtain ⟨i,c⟩ := cell h
  --> i : ℕ;  c : Cell i r
  refine (mul_nonneg ((f_pd i c.1).trans (rle fun k hk => c.lw (sub_nonneg.2 (f_ws k hk).2) _)) (exp_pos (-ws 0*r^2)).le).trans_eq ?_
  --> ⊢ (∑ i ∈ range nw, ww i * rexp (-(ws i - ws 0) * r ^ 2)) * rexp (-ws 0 * r ^ 2) = …
  simp only [sum_mul,mul_assoc,←exp_add]; congr! 3; /-> a✝ : x✝ ∈ range nw  ⊢ -(ws x✝ - ws 0) * r ^ 2 + -ws 0 * r ^ 2 = -ws x✝ * r ^ 2 -/ ring
def mf (r : ℝ) := ∑ k ∈ range 9, mb k*exp (-(ma k-3.5)*r^2)
lemma c_pair {r : ℝ} (h : 0<r) : 0 < mf r ∧ 1/mf r ≤ 1/r+tau-wk 0 (r^2) := by
  obtain ⟨i,c⟩ := cell h.le
  --> i : ℕ;  c : Cell i r
  obtain ⟨p,q⟩ := f_pair i c.1
  --> p : 0 < ml i
  --> q : rexp (-3.5 * gr i ^ 2) / ml i ≤ iv i + tau + ∑ k ∈ range nw, low (-(ww k * vol (ws k))) (π ^ 2 / ws k) i
  have a : ml i/exp (-3.5*r^2) ≤ mf r := by
    refine (div_le_div_of_nonneg_right (rle fun k hk => c.lw (f_ma k hk) (mb k)) (exp_pos _).le).trans_eq ?_
    --> ⊢ (∑ i ∈ range 9, mb i * rexp (-ma i * r ^ 2)) / rexp (-3.5 * r ^ 2) = mf r
    simp only [mf,sum_div,mul_div_assoc,←exp_sub]; congr! 3; /-> a✝ : x✝ ∈ range 9  ⊢ -ma x✝ * r ^ 2 - -3.5 * r ^ 2 = -(ma x✝ - 3.5) * r ^ 2 -/ ring
  have b := rle fun k hk => c.lw (div_nonneg (sq_nonneg π) (f_ws k hk).1.le) (-(ww k*vol (ws k)))
  --> b : ∑ i_1 ∈ range nw, low (-(ww i_1 * vol (ws i_1))) (π ^ 2 / ws i_1) i ≤ ∑ i ∈ range nw, -(ww i * vol (ws i)) * rexp (-(π ^ 2 / ws i) * r ^ 2)
  replace b := b.trans_eq (c:= -wk 0 (r^2)) (by simp [wk,mul_assoc])
  --> b : ∑ i_1 ∈ range nw, low (-(ww i_1 * vol (ws i_1))) (π ^ 2 / ws i_1) i ≤ -wk 0 (r ^ 2)
  have d := one_div_le_one_div_of_le (by positivity) a
  --> d : 1 / mf r ≤ 1 / (ml i / rexp (-3.5 * r ^ 2))
  rw [one_div_div] at d
  --> d : 1 / mf r ≤ rexp (-3.5 * r ^ 2) / ml i
  have : exp (-3.5*r^2)/ml i ≤ exp (-3.5*gr i^2)/ml i := div_le_div_of_nonneg_right (exp_le_exp.2 (by nlinarith only [c.2.1,c.2.2.1])) p.le
  exact ⟨lt_of_lt_of_le (by positivity) a,by linarith [(c.inv h).2]⟩
lemma c_green {r : ℝ} (h : 0 ≤ r) : 1/((th-ep)*(4*π^2*r^2)+ka) ≤ 1/10^30+∑ l ∈ range nG, gw l*exp (-gs l*r^2) := by
  obtain ⟨i,c⟩ := cell h
  --> i : ℕ;  c : Cell i r
  have b := rle fun k hk => c.lw (f_gs k hk).le (gw k)
  --> b : ∑ i_1 ∈ range nG, low (gw i_1) (gs i_1) i ≤ ∑ i ∈ range nG, gw i * rexp (-gs i * r ^ 2)
  refine le_trans ?_ ((f_green i c.1).trans (by linarith))
  --> ⊢ 1 / ((th - ep) * (4 * π ^ 2 * r ^ 2) + ka) ≤ 1 / ((th - ep) * (4 * π ^ 2 * gr i ^ 2) + ka)
  obtain ⟨_,_,_,_⟩ := c
  --> left✝² : i < ng + 1;  left✝¹ : 0 ≤ gr i;  left✝ : gr i ≤ r;  right✝ : i < ng → r ≤ gr (i + 1)
  obtain ⟨_,_,_,e,_,_⟩ := f_misc
  --> left✝³ : 12 ≤ nb;  left✝² : gr 0 = 0;  left✝¹ : 0 < ep;  e : ep < th;  left✝ : 0 < ka
  --> right✝ : nA ≤ nI + 1
  have := sub_pos.2 e
  --> this : 0 < th - ep
  gcongr
def sp (A : ℕ) (d : ℝ) := ∑ j ∈ range 4, qq A j*wk (ts A j) d
lemma c_rad {r : ℝ} (h : 0 ≤ r) (A) (hA : A<10) : ZZ A/r-eta A/8*(1/r^2)-Wc A-sp A (r^2) ≤ ∑ j ∈ range nW, if wn j=A then wv j*exp (-wa j*r^2) else 0 := by
  obtain ⟨i,c⟩ := cell h
  --> i : ℕ;  c : Cell i r
  have a := f_rad i c.1 A hA
  --> a : (if i = 0 then 0 else ZZ A / gr i - eta A / 8 * iv i ^ 2) ≤ (Wc A + ∑ j ∈ range nW, if wn j = A then low (wv j) (wa j) i else 0) + ∑ j ∈ range 4, ∑ k ∈ range nw, low (sw A j k) (sa A j k) i
  have z : 0 ≤ ZZ A := Nat.cast_nonneg _
  have et := f_eta A hA
  --> et : 0 < eta A
  have b : (∑ j ∈ range nW, if wn j=A then low (wv j) (wa j) i else 0) ≤ ∑ j ∈ range nW, if wn j=A then wv j*exp (-wa j*r^2) else 0 := rle fun j hj => by split_ifs; /-> j : ℕ;  hj : j < nW;  h✝ : wn j = A  ⊢ low (wv j) (wa j) i ≤ wv j * rexp (-wa j * r ^ 2) -/ exacts [c.lw (f_wa j hj).1.le _,le_rfl]
  have d : ∑ j ∈ range 4, ∑ k ∈ range nw, low (sw A j k) (sa A j k) i ≤ sp A (r^2) := rle fun j hj => by
    --> j : ℕ;  hj : j < 4  ⊢ ∑ k ∈ range nw, low (sw A j k) (sa A j k) i ≤ qq A j * wk (ts A j) (r ^ 2)
    rw [wk,mul_sum]; /-> ⊢ … ≤ ∑ i ∈ range nw, qq A j * (ww i * (vol (ws i + ts A j) * rexp (-(π ^ 2 / (ws i + ts A j)) * r ^ 2))) -/ exact rle fun k hk => (c.lw (a:=sa A j k) (div_nonneg (sq_nonneg π) (add_pos (f_ws k hk).1 (f_ts A hA j hj)).le) _).trans_eq (by simp only [sw,sa,mul_assoc])
  have : ZZ A/r-eta A/8*(1/r^2) ≤ if i=0 then 0 else ZZ A/gr i-eta A/8*iv i^2 := by
    clear a b d
    split_ifs with e
    --> e : i = 0  ⊢ ZZ A / r - eta A / 8 * (1 / r ^ 2) ≤ 0
    · subst e; rcases h.eq_or_lt with rfl|p; /-> h : 0 ≤ 0;  c : Cell 0 0  ⊢ ZZ A / 0 - eta A / 8 * (1 / 0 ^ 2) ≤ 0 -/ simp
      --> c : Cell 0 r;  p : 0 < r
      have u := f_rad0 A hA
      --> u : 8 * ZZ A * gr 1 ≤ eta A ∧ 0 < ng
      have v := c.2.2.2 u.2
      --> v : r ≤ gr (0 + 1)
      rw [sub_nonpos]; field_simp; /-> ⊢ ZZ A * r * 8 ≤ eta A -/ nlinarith [u.1]
    --> e : ¬i = 0  ⊢ ZZ A / r - eta A / 8 * (1 / r ^ 2) ≤ ZZ A / gr i - eta A / 8 * iv i ^ 2
    · have g := f_gr (i-1) (by have := c.1; /-> this : i < ng + 1  ⊢ i - 1 < ng -/ omega)
      --> g : 0 < gr (i - 1 + 1)
      rw [show i-1+1=i by omega] at g
      --> g : 0 < gr i
      have l := c.2.2.1
      --> l : gr i ≤ r
      obtain ⟨u,v⟩ := c.inv (g.trans_le l)
      --> u : 0 ≤ iv i;  v : iv i ≤ 1 / r
      rw [←one_div_pow]; /-> ⊢ ZZ A / r - eta A / 8 * (1 / r) ^ 2 ≤ ZZ A / gr i - eta A / 8 * iv i ^ 2 -/ gcongr
  linarith
def VE (x : Space) := ∑ A ∈ range 10, (sp A (‖x-pt (nuc A)‖^2)-ZZ A*(1/‖x-pt (nuc A)‖))
lemma VE_ge (x) : -WP x-∑ A ∈ range 10, Wc A-∑ A ∈ range 10, eta A/8*(1/‖x-pt (nuc A)‖^2) ≤ VE x := by
  have := (rle (c_rad (norm_nonneg (x-pt (nuc 0))))).trans le_rfl
  --> this : ∑ i ∈ range 10, (ZZ i / ‖x - pt (nuc 0)‖ - eta i / 8 * (1 / ‖x - pt (nuc 0)‖ ^ 2) - Wc i - sp i (‖x - pt (nuc 0)‖ ^ 2)) ≤ ∑ i ∈ range 10, ∑ j ∈ range nW, if wn j = i then wv j * rexp (-wa j * ‖x - pt (nuc 0)‖ ^ 2) else 0
  clear this
  have := (rle fun A hA => c_rad (norm_nonneg (x-pt (nuc A))) A hA).trans_eq (c:=WP x) (by
    --> ⊢ (∑ i ∈ range 10, ∑ j ∈ range nW, if wn j = i then wv j * rexp (-wa j * ‖x - pt (nuc i)‖ ^ 2) else 0) = WP x
    rw [sum_comm]; /-> ⊢ (∑ y ∈ range nW, ∑ x_1 ∈ range 10, if wn y = x_1 then wv y * rexp (-wa y * ‖x - pt (nuc x_1)‖ ^ 2) else 0) = WP x -/ exact sum_congr rfl fun j hj => by rw [sum_ite_eq,if_pos (mem_range.2 (f_wa j (mem_range.1 hj)).2),rq_pt,ga])
  --> this : ∑ i ∈ range 10, (ZZ i / ‖x - pt (nuc i)‖ - eta i / 8 * (1 / ‖x - pt (nuc i)‖ ^ 2) - Wc i - sp i (‖x - pt (nuc i)‖ ^ 2)) ≤ WP x
  simp only [VE,sum_sub_distrib,mul_one_div] at this ⊢; /-> this : ∑ x_1 ∈ range 10, ZZ x_1 / ‖x - pt (nuc x_1)‖ - ∑ x_1 ∈ range 10, eta x_1 / 8 / ‖x - pt (nuc x_1)‖ ^ 2 - ∑ x ∈ range 10, Wc x - ∑ x_1 ∈ range 10, sp x_1 (‖x - pt (nuc x_1)‖ ^ 2) ≤ WP x  ⊢ -WP x - ∑ A ∈ range 10, Wc A - ∑ x_1 ∈ range 10, eta x_1 / 8 / ‖x - pt (nuc x_1)‖ ^ 2 ≤ ∑ x_1 ∈ range 10, sp x_1 (‖x - pt (nuc x_1)‖ ^ 2) - ∑ x_1 ∈ range 10, ZZ x_1 / ‖x - pt (nuc x_1)‖ -/ linarith

end
noncomputable section
open MeasureTheory Numerics Real Function Filter Topology
open Finset hiding max min
set_option maxHeartbeats 1000000
open scoped FourierTransform RealInnerProductSpace
def hk (s : ℝ) (x : Space) := vol s*exp (-(π^2/s)*‖x‖^2)
lemma gi {s : ℝ} (h : 0<s) : Integrable fun p : Space => exp (-s*‖p‖^2) := ((ga_hi h (co 0)).fn fun x => by simp [ga,←rq_co]).i
lemma cos_hi {s : ℝ} (h : 0<s) (x : Space) : HI (fun p : Space => cos (2*π*⟪x,p⟫)*exp (-s*‖p‖^2)) (hk s x) := by
  have I := GaussianFourier.integrable_cexp_neg_mul_sq_norm_add (b:=s) h (2*π*Complex.I) x
  --> I : Integrable (fun v => Complex.exp (-↑s * ↑‖v‖ ^ 2 + 2 * ↑π * Complex.I * ↑⟪x, v⟫)) volume
  refine (HI.mk I.re (integral_re I)).cv (fun p => ?_) ?_
  --> p : Space  ⊢ … = RCLike.re (Complex.exp (-↑s * ↑‖p‖ ^ 2 + 2 * ↑π * Complex.I * ↑⟪x, p⟫))
  · simp [Complex.exp_re,←Complex.ofReal_pow,mul_comm]
  --> ⊢ hk s x = RCLike.re (∫ (x_1 : Space), Complex.exp (-↑s * ↑‖x_1‖ ^ 2 + 2 * ↑π * Complex.I * ↑⟪x, x_1⟫))
  · rw [GaussianFourier.integral_cexp_neg_mul_sq_norm_add (b:=s) h]
    --> ⊢ hk s x = RCLike.re ((↑π / ↑s) ^ (↑(Module.finrank ℝ Space) / 2) * Complex.exp ((2 * ↑π * Complex.I) ^ 2 * ↑‖x‖ ^ 2 / (4 * ↑s)))
    have : vol s=(π/s)^(3/2:ℝ) := by rw [vol,sqrt_eq_rpow,←rpow_natCast,←rpow_mul (by positivity)]; /-> ⊢ (π / s) ^ (1 / 2 * ↑3) = (π / s) ^ (3 / 2) -/ norm_num
    refine (Complex.ofReal_re _).symm.trans (congrArg Complex.re ?_)
    --> ⊢ ↑(hk s x) = … * …
    rw [hk,this,Complex.ofReal_mul,Complex.ofReal_cpow (by positivity)]
    --> ⊢ ↑(π / s) ^ ↑(3 / 2) * ↑(rexp (-(π ^ 2 / s) * ‖x‖ ^ 2)) = …
    congr 1; /-> ⊢ ↑(π / s) ^ ↑(3 / 2) = (↑π / ↑s) ^ (↑(Module.finrank ℝ Space) / 2) -/ simp
    --> ⊢ ↑(rexp (-(π ^ 2 / s) * ‖x‖ ^ 2)) = Complex.exp ((2 * ↑π * Complex.I) ^ 2 * ↑‖x‖ ^ 2 / (4 * ↑s))
    push_cast; congr 1; simp only [mul_pow,Complex.I_sq]; /-> ⊢ -(↑π ^ 2 / ↑s) * ↑‖x‖ ^ 2 = 2 ^ 2 * ↑π ^ 2 * -1 * ↑‖x‖ ^ 2 / (4 * ↑s) -/ ring
def ft (f : Space → ℝ) : Space → ℂ := 𝓕 fun x => (f x:ℂ)
lemma ft_ct {f : Space → ℝ} (h : BI f) : Continuous (ft f) := VectorFourier.fourierIntegral_continuous continuous_fourierChar continuous_inner h.i.ofReal
lemma ft_sq {f : Space → ℝ} (h : BI f) (p) : ‖ft f p‖^2=∫ z : Space × Space, cos (2*π*⟪z.1-z.2,p⟫)*(f z.1*f z.2) := by
  let e (x : Space) : ℂ := Complex.exp (↑(-2*π*⟪x,p⟫)*Complex.I)*f x
  have I : Integrable e := h.i.ofReal.bdd_mul (c:=1) (Continuous.aestronglyMeasurable (by fun_prop)) (ae_of_all _ fun x => (Complex.norm_exp_ofReal_mul_I _).le)
  have E : ft f p=∫ x, e x := Real.fourier_eq' _ _
  rw [E,RCLike.norm_sq_eq_def,←integral_re I,←integral_im I,←integral_prod_mul,←integral_prod_mul,←integral_add (I.re.mul_prod I.re) (I.im.mul_prod I.im)]
  --> ⊢ ∫ (a : Space × Space), RCLike.re (e a.1) * RCLike.re (e a.2) + RCLike.im (e a.1) * RCLike.im (e a.2) ∂volume.prod volume = …
  congr 1; ext z
  --> z : Space × Space
  --> ⊢ RCLike.re (e z.1) * RCLike.re (e z.2) + RCLike.im (e z.1) * RCLike.im (e z.2) = …
  simp only [e,RCLike.re_to_complex,RCLike.im_to_complex,Complex.re_mul_ofReal,Complex.im_mul_ofReal,Complex.exp_ofReal_mul_I_re,Complex.exp_ofReal_mul_I_im,inner_sub_left,mul_sub,cos_sub,neg_mul,cos_neg,sin_neg]; /-> ⊢ cos (2 * π * ⟪z.1, p⟫) * f z.1 * (cos (2 * π * ⟪z.2, p⟫) * f z.2) + -(sin (2 * π * ⟪z.1, p⟫) * f z.1 * -(sin (2 * π * ⟪z.2, p⟫) * f z.2)) = (cos (2 * π * ⟪z.1, p⟫) * cos (2 * π * ⟪z.2, p⟫) + sin (2 * π * ⟪z.1, p⟫) * sin (2 * π * ⟪z.2, p⟫)) * (f z.1 * f z.2) -/ ring
def hf (s : ℝ) (f : Space → ℝ) := ∫ x, f x*∫ y, f y*hk s (x-y)
lemma ft_hi {f : Space → ℝ} (h : BI f) {s : ℝ} (p : 0<s) : HI (fun p => exp (-s*‖p‖^2)*‖ft f p‖^2) (hf s f) := by
  have B : Bd fun w : Space × Space × Space => cos (2*π*⟪w.2.1-w.2.2,w.1⟫) := ⟨by fun_prop,1,fun _ => abs_cos_le_one _⟩
  have I : Integrable _ (volume.prod (volume.prod volume)) := B.int ((gi p).mul_prod (h.i.mul_prod h.i))
  --> I : Integrable (fun x => cos (2 * π * ⟪x.2.1 - x.2.2, x.1⟫) * (rexp (-s * ‖x.1‖ ^ 2) * (f x.2.1 * f x.2.2))) (volume.prod (volume.prod volume))
  refine (HI.of I.integral_prod_left).cv (fun x => ?_) ?_
  --> x : Space
  --> ⊢ rexp (-s * ‖x‖ ^ 2) * ‖ft f x‖ ^ 2 = ∫ (y : Space × Space), cos (2 * π * ⟪(x, y).2.1 - (x, y).2.2, (x, y).1⟫) * (rexp (-s * ‖(x, y).1‖ ^ 2) * (f (x, y).2.1 * f (x, y).2.2)) ∂volume.prod volume
  · rw [ft_sq h,←integral_const_mul]; congr 1; ext z; /-> z : Space × Space  ⊢ rexp (-s * ‖x‖ ^ 2) * (cos (2 * π * ⟪z.1 - z.2, x⟫) * (f z.1 * f z.2)) = cos (2 * π * ⟪(x, z).2.1 - (x, z).2.2, (x, z).1⟫) * (rexp (-s * ‖(x, z).1‖ ^ 2) * (f (x, z).2.1 * f (x, z).2.2)) -/ ring
  --> ⊢ hf s f = ∫ (x : Space), ∫ (y : Space × Space), cos (2 * π * ⟪(x, y).2.1 - (x, y).2.2, (x, y).1⟫) * (rexp (-s * ‖(x, y).1‖ ^ 2) * (f (x, y).2.1 * f (x, y).2.2)) ∂volume.prod volume
  · rw [←integral_prod _ I,integral_prod_symm _ I,integral_prod _ I.integral_prod_right,hf]
    --> ⊢ ∫ (x : Space), f x * ∫ (y : Space), f y * hk s (x - y) = ∫ (x : Space) (y : Space) (x_1 : Space), cos (2 * π * ⟪(x_1, x, y).2.1 - (x_1, x, y).2.2, (x_1, x, y).1⟫) * (rexp (-s * ‖(x_1, x, y).1‖ ^ 2) * (f (x_1, x, y).2.1 * f (x_1, x, y).2.2))
    congr 1; ext x; rw [←integral_const_mul]; congr 1; ext y
    --> x y : Space  ⊢ f x * (f y * hk s (x - y)) = ∫ (x_1 : Space), …
    exact (((cos_hi p (x-y)).mul (f x*f y)).cv (fun _ => by ring) (by ring)).e.symm
lemma hf_le {f : Space → ℝ} (h : BI f) {s C : ℝ} (p : 0<s) (b : ∀ x, |f x| ≤ C) : hf s f ≤ C*∫ x, |f x| := by
  have J (x) : HI (fun y => hk s (x-y)) 1 := ((ga_hi (a:=π^2/s) (by positivity) (co x)).mul (vol s)).cv (fun y => by rw [hk,rq_co,ga]) (by
    --> x : Space  ⊢ 1 = vol s * vol (π ^ 2 / s)
    rw [vol,vol,←mul_pow,←sqrt_mul (by positivity),show π/s*(π/(π^2/s))=1 by field_simp]; /-> ⊢ 1 = √1 ^ 3 -/ simp)
  rw [←integral_const_mul]
  --> ⊢ hf s f ≤ ∫ (a : Space), C * |f a|
  refine (le_norm_self _).trans (norm_integral_le_of_norm_le (h.abs.i.const_mul C) (ae_of_all _ fun x => ?_))
  --> x : Space  ⊢ ‖f x * ∫ (y : Space), f y * hk s (x - y)‖ ≤ C * |f x|
  rw [norm_mul,mul_comm]; refine mul_le_mul_of_nonneg_right ?_ (abs_nonneg _)
  --> ⊢ ‖∫ (y : Space), f y * hk s (x - y)‖ ≤ C
  refine (norm_integral_le_of_norm_le ((J x).mul C).i (ae_of_all _ fun y => ?_)).trans_eq (by rw [((J x).mul C).e,mul_one])
  --> y : Space  ⊢ ‖f y * hk s (x - y)‖ ≤ C * hk s (x - y)
  have : 0 ≤ hk s (x-y) := by unfold hk vol; /-> ⊢ 0 ≤ √(π / s) ^ 3 * rexp (-(π ^ 2 / s) * ‖x - y‖ ^ 2) -/ positivity
  rw [norm_mul,norm_of_nonneg this]; /-> ⊢ ‖f y‖ * hk s (x - y) ≤ C * hk s (x - y) -/ exact mul_le_mul_of_nonneg_right (b y) this
lemma ft_l2 {f : Space → ℝ} (h : BI f) {C : ℝ} (b : ∀ x, |f x| ≤ C) : ∃ a, HI (fun p => ‖ft f p‖^2) a ∧ a ≤ C*∫ x, |f x| := by
  have p (n) : 0<sc n := by unfold sc; positivity
  have c := ft_ct h
  --> c : Continuous (ft f)
  have C0 := (abs_nonneg _).trans (b 0)
  --> C0 : 0 ≤ C
  have L : ∫⁻ x, ENNReal.ofReal (‖ft f x‖^2) ≤ ENNReal.ofReal (C*∫ x, |f x|) := by
    refine le_trans (le_of_eq ?_) ((lintegral_liminf_le (μ:=volume) (u:=atTop) (f:=fun n x => ENNReal.ofReal (exp (-sc n*‖x‖^2)*‖ft f x‖^2)) (fun n => by fun_prop)).trans ?_)
    --> ⊢ … = ∫⁻ (a : Space), liminf (fun i => ENNReal.ofReal (rexp (-sc i * ‖a‖ ^ 2) * ‖ft f a‖ ^ 2)) atTop
    · congr 1; ext x; /-> x : Space  ⊢ ENNReal.ofReal (‖ft f x‖ ^ 2) = liminf (fun i => ENNReal.ofReal (rexp (-sc i * ‖x‖ ^ 2) * ‖ft f x‖ ^ 2)) atTop -/ exact (ENNReal.tendsto_ofReal (by simpa using (sc_lim.neg.mul_const (‖x‖^2)).rexp.mul_const (‖ft f x‖^2))).liminf_eq.symm
    --> ⊢ liminf (fun i => ∫⁻ (a : Space), ENNReal.ofReal (rexp (-sc i * ‖a‖ ^ 2) * ‖ft f a‖ ^ 2)) atTop ≤ …
    · refine liminf_le_of_frequently_le' (Frequently.of_forall fun n => ?_)
      --> n : ℕ  ⊢ ∫⁻ (a : Space), ENNReal.ofReal (rexp (-sc n * ‖a‖ ^ 2) * ‖ft f a‖ ^ 2) ≤ …
      rw [←ofReal_integral_eq_lintegral_ofReal (ft_hi h (p n)).i (ae_of_all _ fun x => by positivity),(ft_hi h (p n)).e]
      --> ⊢ ENNReal.ofReal (hf (sc n) f) ≤ ENNReal.ofReal (C * ∫ (x : Space), |f x|)
      exact ENNReal.ofReal_le_ofReal (hf_le h (p n) b)
  have N : 0 ≤ᵐ[volume] fun x => ‖ft f x‖^2 := ae_of_all _ fun x => sq_nonneg _
  have I : Integrable fun x => ‖ft f x‖^2 := ⟨by fun_prop,(hasFiniteIntegral_iff_ofReal N).2 (L.trans_lt ENNReal.ofReal_lt_top)⟩
  rw [←ofReal_integral_eq_lintegral_ofReal I N,ENNReal.ofReal_le_ofReal_iff (by positivity)] at L
  --> L : ∫ (x : Space), ‖ft f x‖ ^ 2 ≤ C * ∫ (x : Space), |f x|
  exact ⟨_,.of I,L⟩
lemma sch_hi (g : SchwartzMap Space ℂ) : HI (fun p => ‖𝓕 g p‖^2) (∫ x, ‖g x‖^2) := ⟨((𝓕 g).memLp 2).integrable_norm_pow (p:=2) (by decide),g.integral_norm_sq_fourier⟩
lemma amgm {m : ℝ} (h : 0 < m) (a b : ℝ) : 2*(a*b) ≤ 1/m*a^2+m*b^2 := by
  have : 0 ≤ (a-m*b)^2 := sq_nonneg _
  field_simp; /-> ⊢ 2 * a * b * m ≤ a ^ 2 + b ^ 2 * m ^ 2 -/ nlinarith
variable [FF]
lemma green0 {f g : Space → ℝ} (h : BI f) (t : Test g) {C : ℝ} (b : ∀ x, |f x| ≤ C) : 2*ip g f ≤ (th-ep)*kin g g+ka*ip g g+(∑ l ∈ range nG, gw l*hf (gs l) f+1/10^30*(C*∫ x, |f x|)) := by
  let G : SchwartzMap Space ℂ := (t.c.comp_left Complex.ofReal_zero).toSchwartzMap (Complex.ofRealCLM.contDiff.comp t.s)
  have e (x) : G x=g x := rfl
  have A : HI (fun p => ‖𝓕 G p‖^2) (ip g g) := (sch_hi G).cv (fun _ => rfl) (by simp [e,ip,sq])
  have B (k : Fin 3) : HI (fun p : Space => 4*π^2*p k^2*‖𝓕 G p‖^2) (ip (d1 k g) (d1 k g)) := by
    refine (sch_hi (LineDeriv.lineDerivOp (EuclideanSpace.single k 1 : Space) G)).cv (fun p => ?_) ?_
    --> p : Space
    --> ⊢ 4 * π ^ 2 * p.ofLp k ^ 2 * ‖(𝓕 G) p‖ ^ 2 = ‖(𝓕 (LineDeriv.lineDerivOp (EuclideanSpace.single k 1) G)) p‖ ^ 2
    · have : (fun x : Space => ⟪x,EuclideanSpace.single k 1⟫).HasTemperateGrowth := by fun_prop
      rw [SchwartzMap.fourier_lineDerivOp_eq,SchwartzMap.smul_apply,SchwartzMap.smulLeftCLM_apply_apply this]
      --> ⊢ … = ‖(2 * ↑π * Complex.I) • ⟪p, EuclideanSpace.single k 1⟫ • (𝓕 G) p‖ ^ 2
      simp [EuclideanSpace.inner_single_right,mul_pow]; /-> ⊢ 4 * π ^ 2 * p.ofLp k ^ 2 * ‖(𝓕 G) p‖ ^ 2 = 2 ^ 2 * π ^ 2 * (p.ofLp k ^ 2 * ‖(𝓕 G) p‖ ^ 2) -/ ring
    --> ⊢ ip (d1 k g) (d1 k g) = ∫ (x : Space), ‖(LineDeriv.lineDerivOp (EuclideanSpace.single k 1) G) x‖ ^ 2
    · unfold ip; congr 1; ext x
      --> x : Space  ⊢ d1 k g x * d1 k g x = ‖(LineDeriv.lineDerivOp (EuclideanSpace.single k 1) G) x‖ ^ 2
      have : HasFDerivAt G _ x := Complex.ofRealCLM.hasFDerivAt.comp x (t.nice.df x).hasFDerivAt
      --> this : HasFDerivAt (⇑G) (Complex.ofRealCLM ∘SL fderiv ℝ g x) x
      rw [SchwartzMap.lineDerivOp_apply_eq_fderiv,this.fderiv]; /-> ⊢ d1 k g x * d1 k g x = ‖(Complex.ofRealCLM ∘SL fderiv ℝ g x) (EuclideanSpace.single k 1)‖ ^ 2 -/ simp [d1,sq]
  obtain ⟨a,J,l⟩ := ft_l2 h b
  --> a : ℝ;  J : HI (fun p => ‖ft f p‖ ^ 2) a;  l : a ≤ C * ∫ (x : Space), |f x|
  have K := (((((HI.us B).mul (th-ep)).add (A.mul ka)).add (HI.rs nG fun l hl => (ft_hi h (f_gs l hl)).mul (gw l))).add (J.mul (1/10^30))).mul (1/2)
  --> K : HI (fun x => 1 / 2 * ((th - ep) * ∑ i, 4 * π ^ 2 * x.ofLp i ^ 2 * ‖(𝓕 G) x‖ ^ 2 + ka * ‖(𝓕 G) x‖ ^ 2 + ∑ i ∈ range nG, gw i * (rexp (-gs i * ‖x‖ ^ 2) * ‖ft f x‖ ^ 2) + 1 / 10 ^ 30 * ‖ft f x‖ ^ 2)) (1 / 2 * ((th - ep) * ∑ i, ip (d1 i g) (d1 i g) + ka * ip g g + ∑ i ∈ range nG, gw i * hf (gs i) f + 1 / 10 ^ 30 * a))
  have P : ∫ p, inner ℂ (ft f p) (𝓕 G p)=(ip g f:ℝ) := by
    refine (VectorFourier.integral_sesq_fourierIntegral_eq_neg_flip (innerSL ℂ) (L:=innerₗ Space) continuous_fourierChar continuous_inner (h.i.ofReal (𝕜:=ℂ)) ((𝓕 G).integrable (μ:=volume))).trans ?_
    --> ⊢ ∫ (x : Space), ((innerSL ℂ) ↑(f x)) (VectorFourier.fourierIntegral 𝐞 volume (-(innerₗ Space).flip) (⇑(𝓕 G)) x) = ↑(ip g f)
    have : VectorFourier.fourierIntegral 𝐞 volume (-(innerₗ Space).flip) ⇑(𝓕 G : SchwartzMap Space ℂ)=G := by
      rw [flip_innerₗ]; /-> ⊢ VectorFourier.fourierIntegral 𝐞 volume (-innerₗ Space) ⇑(𝓕 G) = ⇑G -/ exact G.continuous.fourierInv_fourier_eq G.integrable (𝓕 G).integrable
    rw [this,ip,←integral_complex_ofReal]; /-> ⊢ ∫ (x : Space), ((innerSL ℂ) ↑(f x)) (G x) = ∫ (x : Space), ↑(g x * f x) -/ simp [e]
  have := norm_integral_le_of_norm_le (f:=fun p => inner ℂ (ft f p) (𝓕 G p)) K.i (ae_of_all _ fun p => by
    --> p : Space
    --> ⊢ ‖inner ℂ (ft f p) ((𝓕 G) p)‖ ≤ 1 / 2 * ((th - ep) * ∑ i, 4 * π ^ 2 * p.ofLp i ^ 2 * ‖(𝓕 G) p‖ ^ 2 + ka * ‖(𝓕 G) p‖ ^ 2 + ∑ i ∈ range nG, gw i * (rexp (-gs i * ‖p‖ ^ 2) * ‖ft f p‖ ^ 2) + 1 / 10 ^ 30 * ‖ft f p‖ ^ 2)
    refine (norm_inner_le_norm _ _).trans ?_
    --> ⊢ ‖ft f p‖ * ‖(𝓕 G) p‖ ≤ …
    obtain ⟨_,_,_,e,_,_⟩ := f_misc
    --> left✝³ : 12 ≤ nb;  left✝² : gr 0 = 0;  left✝¹ : 0 < ep;  e : ep < th;  left✝ : 0 < ka
    --> right✝ : nA ≤ nI + 1
    have := sub_pos.2 e
    --> this : 0 < th - ep
    have u := amgm (m:=(th-ep)*(4*π^2*‖p‖^2)+ka) (by positivity) ‖ft f p‖ ‖𝓕 G p‖
    --> u : 2 * (‖ft f p‖ * ‖(𝓕 G) p‖) ≤ 1 / ((th - ep) * (4 * π ^ 2 * ‖p‖ ^ 2) + ka) * ‖ft f p‖ ^ 2 + ((th - ep) * (4 * π ^ 2 * ‖p‖ ^ 2) + ka) * ‖(𝓕 G) p‖ ^ 2
    have v := mul_le_mul_of_nonneg_right (c_green (norm_nonneg p)) (sq_nonneg ‖ft f p‖)
    --> v : 1 / ((th - ep) * (4 * π ^ 2 * ‖p‖ ^ 2) + ka) * ‖ft f p‖ ^ 2 ≤ (1 / 10 ^ 30 + ∑ l ∈ range nG, gw l * rexp (-gs l * ‖p‖ ^ 2)) * ‖ft f p‖ ^ 2
    have w : ∑ k, p k^2=‖p‖^2 := by simp [EuclideanSpace.norm_sq_eq]
    simp only [←mul_assoc,←sum_mul,←mul_sum,w]; /-> ⊢ ‖ft f p‖ * ‖(𝓕 G) p‖ ≤ 1 / 2 * ((th - ep) * 4 * π ^ 2 * ‖p‖ ^ 2 * ‖(𝓕 G) p‖ ^ 2 + ka * ‖(𝓕 G) p‖ ^ 2 + (∑ i ∈ range nG, gw i * rexp (-gs i * ‖p‖ ^ 2)) * ‖ft f p‖ ^ 2 + 1 / 10 ^ 30 * ‖ft f p‖ ^ 2) -/ linarith only [u,v])
  --> this : ‖∫ (x : Space), inner ℂ (ft f x) ((𝓕 G) x)‖ ≤ ∫ (x : Space), 1 / 2 * ((th - ep) * ∑ i, 4 * π ^ 2 * x.ofLp i ^ 2 * ‖(𝓕 G) x‖ ^ 2 + ka * ‖(𝓕 G) x‖ ^ 2 + ∑ i ∈ range nG, gw i * (rexp (-gs i * ‖x‖ ^ 2) * ‖ft f x‖ ^ 2) + 1 / 10 ^ 30 * ‖ft f x‖ ^ 2)
  rw [P,K.e,Complex.norm_real] at this
  --> this : ‖ip g f‖ ≤ 1 / 2 * ((th - ep) * ∑ i, ip (d1 i g) (d1 i g) + ka * ip g g + ∑ i ∈ range nG, gw i * hf (gs i) f + 1 / 10 ^ 30 * a)
  unfold kin; /-> ⊢ 2 * ip g f ≤ (th - ep) * ∑ k, ip (d1 k g) (d1 k g) + ka * ip g g + … -/ linarith [le_norm_self (ip g f)]
omit [FF] in
lemma bump : ∃ b : Space → ℝ, Test b ∧ b 0=1 := …  -- left out, as it's much like another proof
lemma green {f g : Space → ℝ} (h : BI f) (t : Nice g) {C : ℝ} (b : ∀ x, |f x| ≤ C) : 2*ip g f ≤ (th-ep)*kin g g+ka*ip g g+(∑ l ∈ range nG, gw l*hf (gs l) f+1/10^30*(C*∫ x, |f x|)) := by
  obtain ⟨B,T,o⟩ := bump
  --> B : Space → ℝ;  T : Test B;  o : B 0 = 1
  refine le_of_tendsto_of_tendsto' (b:=atTop) (Tendsto.const_mul _ ?_) (((Tendsto.const_mul _ (tendsto_finset_sum _ fun k _ => ?_)).add (Tendsto.const_mul _ ?_)).add_const _) fun n => green0 h (cut_test T t.s n) b
  --> ⊢ Tendsto (fun n => ip (cut B g n) f) atTop (𝓝 (ip g f))
  · simpa [ip,cut,o,mul_assoc] using cut_lim T.bi.b T.s.continuous (t.b.mul h).i
  --> k : Fin 3;  x✝ : k ∈ univ
  --> ⊢ Tendsto (fun n => ip (d1 k (cut B g n)) (d1 k (cut B g n))) atTop (𝓝 (ip (d1 k g) (d1 k g)))
  · simpa only [ip,d1,sq] using cut_kin T o t.df _ t.b (t.d k)
  --> ⊢ Tendsto (fun n => ip (cut B g n) (cut B g n)) atTop (𝓝 (ip g g))
  · simpa [ip,sq] using cut_pot (f:=g) T o (fun _ => 1) (by simpa [sq] using (t.b.mul t.b).i)
lemma wk_pd {ι} (s : Finset ι) (q t : ι → ℝ) (x : ι → Space) (h : ∀ i ∈ s, 0 ≤ t i) : 0 ≤ ∑ i ∈ s, ∑ j ∈ s, q i*q j*wk (t i+t j) (‖x i-x j‖^2) := by
  have J := HI.sum s fun i hi => HI.sum s fun j hj => (HI.rs nw fun k hk => (cos_hi (add_pos_of_pos_of_nonneg (f_ws k hk).1 (add_nonneg (h i hi) (h j hj))) (x i-x j)).mul (ww k)).mul (q i*q j)
  --> J : HI (fun x_1 => ∑ i ∈ s, ∑ i_1 ∈ s, q i * q i_1 * ∑ i_2 ∈ range nw, ww i_2 * (cos (2 * π * ⟪x i - x i_1, x_1⟫) * rexp (-(ws i_2 + (t i + t i_1)) * ‖x_1‖ ^ 2))) (∑ i ∈ s, ∑ i_1 ∈ s, q i * q i_1 * ∑ i_2 ∈ range nw, ww i_2 * hk (ws i_2 + (t i + t i_1)) (x i - x i_1))
  refine (integral_nonneg fun p => ?_).trans_eq J.e
  --> p : Space
  --> ⊢ 0 p ≤ ∑ i ∈ s, ∑ i_1 ∈ s, q i * q i_1 * ∑ i_2 ∈ range nw, ww i_2 * (cos (2 * π * ⟪x i - x i_1, p⟫) * rexp (-(ws i_2 + (t i + t i_1)) * ‖p‖ ^ 2))
  refine (mul_nonneg (add_nonneg (mul_self_nonneg (∑ i ∈ s, q i*exp (-t i*‖p‖^2)*cos (2*π*⟪x i,p⟫))) (mul_self_nonneg (∑ i ∈ s, q i*exp (-t i*‖p‖^2)*sin (2*π*⟪x i,p⟫)))) (c_pd (norm_nonneg p))).trans_eq ?_
  --> ⊢ ((∑ i ∈ s, q i * rexp (-t i * ‖p‖ ^ 2) * cos (2 * π * ⟪x i, p⟫)) * ∑ i ∈ s, q i * rexp (-t i * ‖p‖ ^ 2) * cos (2 * π * ⟪x i, p⟫) + (∑ i ∈ s, q i * rexp (-t i * ‖p‖ ^ 2) * sin (2 * π * ⟪x i, p⟫)) * ∑ i ∈ s, q i * rexp (-t i * ‖p‖ ^ 2) * sin (2 * π * ⟪x i, p⟫)) * ∑ k ∈ range nw, ww k * rexp (-ws k * ‖p‖ ^ 2) = …
  rw [sum_mul_sum,sum_mul_sum,←sum_add_distrib,sum_mul]; refine sum_congr rfl fun i _ => ?_
  --> i : ι;  x✝ : i ∈ s
  --> ⊢ (∑ j ∈ s, … * (q j * rexp (-t j * ‖p‖ ^ 2) * cos (2 * π * ⟪x j, p⟫)) + ∑ j ∈ s, … * (q j * rexp (-t j * ‖p‖ ^ 2) * sin (2 * π * ⟪x j, p⟫))) * … = …
  rw [←sum_add_distrib,sum_mul]; refine sum_congr rfl fun j _ => ?_
  --> j : ι;  x✝ : j ∈ s
  --> ⊢ (… + …) * … = q i * q j * ∑ i_1 ∈ range nw, ww i_1 * (cos (2 * π * ⟪x i - x j, p⟫) * rexp (-(ws i_1 + (t i + t j)) * ‖p‖ ^ 2))
  rw [mul_sum,mul_sum]; refine sum_congr rfl fun k _ => ?_
  --> k : ℕ;  x✝ : k ∈ range nw
  --> ⊢ … * (ww k * rexp (-ws k * ‖p‖ ^ 2)) = q i * q j * (ww k * (cos (2 * π * ⟪x i - x j, p⟫) * rexp (-(ws k + (t i + t j)) * ‖p‖ ^ 2)))
  simp only [inner_sub_left,mul_sub,cos_sub,neg_add,add_mul,exp_add]; /-> ⊢ … * (ww k * rexp (-ws k * ‖p‖ ^ 2)) + … * (ww k * rexp (-ws k * ‖p‖ ^ 2)) = q i * q j * (ww k * (cos (2 * π * ⟪x i, p⟫) * cos (2 * π * ⟪x j, p⟫) * (rexp (-ws k * ‖p‖ ^ 2) * (rexp (-t i * ‖p‖ ^ 2) * rexp (-t j * ‖p‖ ^ 2))) + sin (2 * π * ⟪x i, p⟫) * sin (2 * π * ⟪x j, p⟫) * (rexp (-ws k * ‖p‖ ^ 2) * (rexp (-t i * ‖p‖ ^ 2) * rexp (-t j * ‖p‖ ^ 2))))) -/ ring

end
noncomputable section
open MeasureTheory Numerics Real Function Filter Topology
open Finset hiding max min
set_option maxHeartbeats 1000000
lemma iter3 {F : (Fin 3 → ℝ) → ℝ} {a} (h : HI F a) : ∫ x, ∫ y, ∫ z, F ![x,y,z]=a := by
  have m := (volume_preserving_piFinSuccAbove (fun _ : Fin 3 => ℝ) 0).symm.comp ((MeasurePreserving.id (volume : Measure ℝ)).prod (volume_preserving_finTwoArrow ℝ).symm)
  --> m : MeasurePreserving (⇑(MeasurableEquiv.piFinSuccAbove (fun x => ℝ) 0).symm ∘ Prod.map id ⇑MeasurableEquiv.finTwoArrow.symm) (volume.prod volume) volume
  replace m : MeasurePreserving (fun z : ℝ × ℝ × ℝ => ![z.1,z.2.1,z.2.2]) (volume.prod volume) volume := by
    convert m using 1 <;> first | (funext z i; fin_cases i <;> rfl) | rfl
  have I := m.integrable_comp_of_integrable h.i
  --> I : Integrable (F ∘ fun z => ![z.1, z.2.1, z.2.2]) (volume.prod volume)
  have e := integral_map (f:=F) m.aemeasurable (by rw [m.map_eq]; /-> ⊢ AEStronglyMeasurable F volume -/ exact h.i.1)
  --> e : ∫ (y : Fin (Nat.succ 0).succ.succ → ℝ), F y ∂Measure.map (fun z => ![z.1, z.2.1, z.2.2]) (volume.prod volume) = ∫ (x : ℝ × ℝ × ℝ), F ![x.1, x.2.1, x.2.2] ∂volume.prod volume
  rw [m.map_eq,h.e] at e
  --> e : a = ∫ (x : ℝ × ℝ × ℝ), F ![x.1, x.2.1, x.2.2] ∂volume.prod volume
  rw [e.trans (integral_prod _ I)]
  --> ⊢ ∫ (x : ℝ) (y : ℝ) (z : ℝ), F ![x, y, z] = ∫ (x : ℝ) (y : ℝ × ℝ), F ![(x, y).1, (x, y).2.1, (x, y).2.2]
  exact integral_congr_ae (I.prod_right_ae.mono fun x hx => (integral_prod _ hx).symm)
lemma E1_o (a x) : E1 a (-x)= -E1 a x := by
  have := intervalIntegral.integral_comp_neg (a:=0) (b:=√a*x) (fun t => exp (-t^2))
  --> this : ∫ (x : ℝ) in 0..√a * x, rexp (-(-x) ^ 2) = ∫ (x : ℝ) in -(√a * x)..-0, rexp (-x ^ 2)
  simp only [neg_sq,neg_zero] at this
  --> this : ∫ (x : ℝ) in 0..√a * x, rexp (-x ^ 2) = ∫ (x : ℝ) in -(√a * x)..0, rexp (-x ^ 2)
  rw [E1,E1,Numerics.erf,Numerics.erf,this,mul_neg,intervalIntegral.integral_symm]; /-> ⊢ √π / 2 * (2 / √π * -∫ (x : ℝ) in -(√a * x)..0, rexp (-x ^ 2)) / √a = -(√π / 2 * (2 / √π * ∫ (x : ℝ) in -(√a * x)..0, rexp (-x ^ 2)) / √a) -/ ring
def ind (a b x : ℝ) : ℝ := if a<x ∧ x ≤ b then 1 else 0
lemma ind_hi {a b : ℝ} (h : a<b) {f : ℝ → ℝ} (c : Continuous f) : HI (fun x => ind a b x*f x) (∫ x in a..b, f x) :=
  (HI.mk ((integrable_indicator_iff measurableSet_Ioc).2 (c.integrableOn_Ioc (a:=a) (b:=b))) (integral_indicator measurableSet_Ioc)).cv (fun x => by simp [ind,Set.indicator_apply]) (intervalIntegral.integral_of_le h.le)
lemma ind_ftc {a b : ℝ} (h : a<b) {f F : ℝ → ℝ} (d : ∀ x, HasDerivAt F (f x) x) (c : Continuous f) : HI (fun x => ind a b x*f x) (F b-F a) := by
  rw [←intervalIntegral.integral_eq_sub_of_hasDerivAt (fun x _ => d x) (c.intervalIntegrable _ _)]; exact ind_hi h c
lemma ind_one {a b : ℝ} (h : a<b) : HI (ind a b) (b-a) := by simpa using ind_hi h (continuous_const (y:=1))
lemma ind_sq (a b x) : ind a b x*ind a b x=ind a b x := by unfold ind; split_ifs <;> simp
lemma ind_bi {a b : ℝ} (h : a<b) : BI (ind a b) := ⟨⟨Measurable.ite measurableSet_Ioc measurable_const measurable_const,1,fun x => by unfold ind; split_ifs <;> simp⟩,(ind_one h).i⟩
lemma wirt {a b L : ℝ} (h : a<b) (p : 0<L) (l : L*(b-a)^2 ≤ 9.85) {g g' : ℝ → ℝ} (d : ∀ x, HasDerivAt g (g' x) x) (c' : Continuous g') (z : ∫ x in a..b, g x=0) : 0 ≤ ∫ x in a..b, (g' x^2-L*g x^2) := by
  have c : Continuous g := continuous_iff_continuousAt.2 fun x => (d x).continuousAt
  obtain ⟨k,kp,rfl⟩ : ∃ k, 0<k ∧ k^2=L := ⟨√L,by positivity,sq_sqrt p.le⟩
  --> ⊢ 0 ≤ ∫ (x : ℝ) in a..b, g' x ^ 2 - k ^ 2 * g x ^ 2
  have kl : k*(b-a)<π := lt_of_le_of_lt (by nlinarith) pi_gt_d2
  have F (x) := (c.integral_hasStrictDerivAt a x).hasDerivAt
  --> F : ∀ (x : ℝ), HasDerivAt (fun u => ∫ (x : ℝ) in a..u, g x) (g x) x
  have T (x) (m : x ∈ Set.Icc a b) : HasDerivAt (fun x => tan (k*(x-(a+b)/2))) (k*(1+tan (k*(x-(a+b)/2))^2)) x := by
    have q := (cos_pos_of_mem_Ioo (x:=k*(x-(a+b)/2)) ⟨by nlinarith [m.1],by nlinarith [m.2]⟩).ne'
    --> q : cos (k * (x - (a + b) / 2)) ≠ 0
    have D := (hasDerivAt_tan q).comp x (((hasDerivAt_id' x).sub_const ((a+b)/2)).const_mul k)
    --> D : HasDerivAt (tan ∘ fun y => k * (y - (a + b) / 2)) (1 / cos (k * (x - (a + b) / 2)) ^ 2 * (k * 1)) x
    exact D.congr_deriv (by rw [←inv_one_add_tan_sq q]; /-> ⊢ 1 / (1 + tan (k * (x - (a + b) / 2)) ^ 2)⁻¹ * (k * 1) = k * (1 + tan (k * (x - (a + b) / 2)) ^ 2) -/ simp [mul_comm])
  have D (x) (m) := (((((T x m).const_mul k).fun_mul ((F x).fun_mul (F x))).fun_add (((F x).fun_mul (d x)).const_mul 2)).const_mul (-k^2))
  refine le_trans (by simp [z]) (intervalIntegral.sub_le_integral_of_hasDeriv_right_of_le h.le (fun x m => (D x m).continuousAt.continuousWithinAt) (fun x m => (D x (Set.Ioo_subset_Icc_self m)).hasDerivWithinAt) (Continuous.integrableOn_Icc (by fun_prop)) fun x _ => ?_)
  --> x : ℝ;  x✝ : x ∈ Set.Ioo a b
  --> ⊢ -k ^ 2 * (k * (k * (1 + tan (k * (x - (a + b) / 2)) ^ 2)) * ((∫ (x : ℝ) in a..x, g x) * ∫ (x : ℝ) in a..x, g x) + k * tan (k * (x - (a + b) / 2)) * ((g x * ∫ (x : ℝ) in a..x, g x) + (∫ (x : ℝ) in a..x, g x) * g x) + 2 * (g x * g x + (∫ (x : ℝ) in a..x, g x) * g' x)) ≤ g' x ^ 2 - k ^ 2 * g x ^ 2
  linarith [sq_nonneg (g' x+k^2*∫ t in a..x, g t),sq_nonneg (k*(g x+k*tan (k*(x-(a+b)/2))*∫ t in a..x, g t))]
lemma poin1 {a b L : ℝ} (h : a<b) (p : 0<L) (l : L*(b-a)^2 ≤ 9.85) {g g' : ℝ → ℝ} (d : ∀ x, HasDerivAt g (g' x) x) (c' : Continuous g') : ∃ v, HI (fun x => ind a b x*(g' x^2-L*g x^2)) v ∧ 0 ≤ v+L*((ip (ind a b) g)^2/(b-a)) := by
  have c : Continuous g := continuous_iff_continuousAt.2 fun x => (d x).continuousAt
  have J : HI _ (ip (ind a b) g) := .of (ind_hi h c).i
  --> J : HI (fun x => ind a b x * g x) (ip (ind a b) g)
  generalize ip (ind a b) g=m at *
  --> m : ℝ;  J : HI (fun x => ind a b x * g x) m
  --> ⊢ ∃ v, HI (fun x => ind a b x * (g' x ^ 2 - L * g x ^ 2)) v ∧ 0 ≤ v + L * (m ^ 2 / (b - a))
  have := sub_pos.2 h
  --> this : 0 < b - a
  have K := ind_hi h (f:=fun x => g' x^2-L*g x^2) (by fun_prop)
  --> K : HI (fun x => ind a b x * (g' x ^ 2 - L * g x ^ 2)) (∫ (x : ℝ) in a..b, g' x ^ 2 - L * g x ^ 2)
  refine ⟨_,K,(wirt h p l (fun x => (d x).sub_const (m/(b-a))) c' ?_).trans_eq ?_⟩
  --> ⊢ ∫ (x : ℝ) in a..b, g x - m / (b - a) = 0
  · exact ((ind_hi h (by fun_prop)).eq (J.sub ((ind_one h).mul (m/(b-a)))) fun x => by ring).trans (by field_simp; /-> ⊢ m * (1 - 1) = 0 -/ ring)
  --> ⊢ ∫ (x : ℝ) in a..b, g' x ^ 2 - L * (g x - m / (b - a)) ^ 2 = (∫ (x : ℝ) in a..b, g' x ^ 2 - L * g x ^ 2) + L * (m ^ 2 / (b - a))
  · exact ((ind_hi h (by fun_prop)).eq (K.add ((J.mul (2*L*(m/(b-a)))).sub ((ind_one h).mul (L*(m/(b-a))^2)))) fun x => by ring).trans (by congr 1; field_simp; /-> ⊢ m ^ 2 * (2 - 1) = m ^ 2 -/ ring)
def bx (b : ℕ) (x : Space) := ∏ k : Fin 3, ind (xl b k) (xh b k) (x k)
lemma bx_eq (b x) : bx b x=if ∀ k : Fin 3, xl b k<x k ∧ x k ≤ xh b k then 1 else 0 := by simp [bx,ind,Fintype.prod_boole]
lemma bx_sq (b x) : bx b x*bx b x=bx b x := by simp only [bx,←prod_mul_distrib,ind_sq]
lemma bx_01 (b x) : 0 ≤ bx b x ∧ bx b x ≤ 1 := by rw [bx_eq]; /-> ⊢ (0 ≤ if ∀ (k : Fin 3), xl b ↑k < x.ofLp k ∧ x.ofLp k ≤ xh b ↑k then 1 else 0) ∧ (if ∀ (k : Fin 3), xl b ↑k < x.ofLp k ∧ x.ofLp k ≤ xh b ↑k then 1 else 0) ≤ 1 -/ split_ifs <;> simp
lemma E1_d {a : ℝ} (h : 0<a) (x) : HasDerivAt (E1 a) (exp (-a*x^2)) x := by
  have c : Continuous fun t : ℝ => exp (-t^2) := by fun_prop
  refine (((((c.integral_hasStrictDerivAt 0 _).hasDerivAt.comp x ((hasDerivAt_id' x).const_mul √a)).const_mul (2/√π)).const_mul (√π/2)).div_const √a).congr_deriv ?_
  --> ⊢ √π / 2 * (2 / √π * (rexp (-(√a * x) ^ 2) * (√a * 1))) / √a = rexp (-a * x ^ 2)
  rw [mul_pow,sq_sqrt h.le]; /-> ⊢ √π / 2 * (2 / √π * (rexp (-(a * x ^ 2)) * (√a * 1))) / √a = rexp (-a * x ^ 2) -/ field_simp
lemma E2_d {a : ℝ} (h : 0<a) (x) : HasDerivAt (E2 a) (E1 a x) x :=
  (((hasDerivAt_id' x).mul (E1_d h x)).add (((hasDerivAt_pow 2 x).const_mul (-a)).exp.div_const (2*a))).congr_deriv (by simp; field_simp; /-> ⊢ E1 a x + x * rexp (-(x ^ 2 * a)) + -(x * rexp (-(x ^ 2 * a))) = E1 a x -/ ring)
variable [FF]
section
variable {b : ℕ} (h : b<2*nI+1)
include h
lemma side (k : Fin 3) : xl b k<xh b k := f_side b h k k.2
lemma bv_pos : 0<bv b := prod_pos fun k hk => sub_pos.2 (f_side b h k (mem_range.1 hk))
lemma bx_hi : HI (bx b) (bv b) := by rw [bv,Finset.prod_range]; /-> ⊢ HI (bx b) (∏ i, (xh b ↑i - xl b ↑i)) -/ exact HI.sp fun k => ind_one (side h k)
lemma bx_bi : BI (bx b) := ⟨⟨Finset.measurable_prod _ fun k _ => (ind_bi (side h k)).b.m.comp (by fun_prop),1,fun x => by rw [bx_eq]; split_ifs <;> simp⟩,(bx_hi h).i⟩
lemma bx_ga {a} (p : 0<a) (c) : HI (fun x => bx b x*ga a c x) (∏ k ∈ range 3, (E1 a (xh b k-c k)-E1 a (xl b k-c k))) := by
  rw [Finset.prod_range]
  --> ⊢ HI (fun x => bx b x * ga a c x) (∏ i, (E1 a (xh b ↑i - c ↑i) - E1 a (xl b ↑i - c ↑i)))
  exact (HI.sp fun k => ind_ftc (side h k) (fun x => (E1_d p _).comp_sub_const x (c k)) (by fun_prop)).fn fun x => by rw [prod_mul_distrib,bx,ga_prod]
lemma poin {f} (N : Nice f) : La b*(ip (bx b) (fun x => f x*f x)-ip (bx b) f^2/bv b) ≤ ∑ k, ip (bx b) fun x => d1 k f x*d1 k f x := by
  have sp (k) := sub_pos.2 (side h k)
  --> sp : ∀ (k : Fin 3), 0 < xh b ↑k - xl b ↑k
  have mx (k : Fin 3) : xh b k-xl b k ≤ max (xh b 0-xl b 0) (max (xh b 1-xl b 1) (xh b 2-xl b 2)) := by fin_cases k <;> simp only [le_max_iff,le_refl,true_or,or_true]
  have mp := (sp 0).trans_le (mx 0)
  --> mp : 0 < max (xh b 0 - xl b 0) (max (xh b 1 - xl b 1) (xh b 2 - xl b 2))
  have Lp : 0<La b := by unfold La; /-> ⊢ 0 < 9.85 / max (xh b 0 - xl b 0) (max (xh b 1 - xl b 1) (xh b 2 - xl b 2)) ^ 2 -/ positivity
  have Ll (k : Fin 3) : La b*(xh b k-xl b k)^2 ≤ 9.85 := (mul_le_mul_of_nonneg_left (pow_le_pow_left₀ (sp k).le (mx k) 2) Lp.le).trans_eq (div_mul_cancel₀ _ (by positivity))
  obtain ⟨n,nn⟩ : ∃ n : Fin 3 → ℝ, ∀ k, n k^2=(xh b k-xl b k)⁻¹ := ⟨_,fun k => sq_sqrt (inv_pos.2 (sp k)).le⟩
  let u (k : Fin 3) (x) := n k*ind (xl b k) (xh b k) x
  have U (k) : Un (u k) := ⟨(ind_bi (side h k)).cm _,(((ind_one (side h k)).mul (n k^2)).cv (fun x => by simp only [u]; linear_combination n k^2*ind_sq (xl b k) (xh b k) x) (by rw [nn,inv_mul_cancel₀ (sp k).ne'])).e⟩
  let F (x : Fin 3 → ℝ) := f (.toLp 2 x)*bx b (.toLp 2 x)
  have D : Dec F := (Dec.prod fun k => ind_bi (side h k)).mul ⟨N.b.b.m.comp (by fun_prop),N.b.b.b.imp fun _ h _ => h _⟩
  have B := bx_bi h
  --> B : BI (bx b)
  have S := hi_lp.2 (B.hi (N.b.mul N.b))
  --> S : HI (fun x => bx b (WithLp.toLp 2 x) * (f (WithLp.toLp 2 x) * f (WithLp.toLp 2 x))) (ip (bx b) fun x => f x * f x)
  have e : ip F F=ip (bx b) fun x => f x*f x := (S.fn fun x => by simp only [F]; linear_combination f (.toLp 2 x)^2*bx_sq b (.toLp 2 x)).e
  have one (k) : 0 ≤ ip (bx b) (fun x => d1 k f x*d1 k f x)-La b*ip (bx b) (fun x => f x*f x)+La b*ip F (Pr (u k) k F) := by
    refine slice1 (U k) k (((hi_lp.2 (B.hi ((N.d k).mul (N.d k)))).sub (S.mul _)).add ((D.bi.hi (D.pr (U k).b k).bi).mul _)) fun x => ?_
    --> x : Fin 3 → ℝ
    --> ⊢ 0 ≤ ∫ (y : ℝ), bx b (WithLp.toLp 2 (update x k y)) * (d1 k f (WithLp.toLp 2 (update x k y)) * d1 k f (WithLp.toLp 2 (update x k y))) - La b * (bx b (WithLp.toLp 2 (update x k y)) * (f (WithLp.toLp 2 (update x k y)) * f (WithLp.toLp 2 (update x k y)))) + La b * (F (update x k y) * Pr (u k) k F (update x k y))
    obtain ⟨c,cs,ce⟩ : ∃ c : ℝ, c*c=c ∧ ∀ y, bx b (.toLp 2 (update x k y))=ind (xl b k) (xh b k) y*c := by
      refine ⟨∏ j ∈ univ.erase k, ind (xl b j) (xh b j) (x j),by simp only [←prod_mul_distrib,ind_sq],fun y => ?_⟩
      --> y : ℝ
      --> ⊢ bx b (WithLp.toLp 2 (update x k y)) = ind (xl b ↑k) (xh b ↑k) y * ∏ j ∈ univ.erase k, ind (xl b ↑j) (xh b ↑j) (x j)
      rw [bx,←mul_prod_erase _ _ (mem_univ k)]; congr 1; /-> ⊢ ind (xl b ↑k) (xh b ↑k) ((WithLp.toLp 2 (update x k y)).ofLp k) = ind (xl b ↑k) (xh b ↑k) y -/ simp
      --> ⊢ ∏ x_1 ∈ univ.erase k, ind (xl b ↑x_1) (xh b ↑x_1) ((WithLp.toLp 2 (update x k y)).ofLp x_1) = …
      exact prod_congr rfl fun j hj => by simp [ne_of_mem_erase hj]
    have dc : Continuous (d1 k f) := (N.s.continuous_fderiv (by simp)).clm_apply continuous_const
    obtain ⟨v,J,p⟩ := poin1 (side h k) Lp (Ll k) (g:=fun y => f (.toLp 2 (update x k y))) (g':=fun y => d1 k f (.toLp 2 (update x k y))) (fun y => (N.df _).hasFDerivAt.comp_hasDerivAt y ((EuclideanSpace.equiv (Fin 3) ℝ).symm.hasFDerivAt.comp_hasDerivAt y (hasDerivAt_update x k y))) (by fun_prop)
    --> v : ℝ
    --> J : HI (fun x_1 => ind (xl b ↑k) (xh b ↑k) x_1 * (d1 k f (WithLp.toLp 2 (update x k x_1)) ^ 2 - La b * f (WithLp.toLp 2 (update x k x_1)) ^ 2)) v
    --> p : 0 ≤ v + La b * ((ip (ind (xl b ↑k) (xh b ↑k)) fun y => f (WithLp.toLp 2 (update x k y))) ^ 2 / (xh b ↑k - xl b ↑k))
    refine le_of_le_of_eq ?_ (((J.mul (c*c)).add ((pr_sl D (U k).b x k).mul (La b))).fn fun y => by simp only [ce,cs]; ring).e.symm
    --> ⊢ 0 ≤ c * c * v + La b * (ip (u k) fun y => F (update x k y)) ^ 2
    have : ip (u k) (fun y => F (update x k y))=c*n k*ip (ind (xl b k) (xh b k)) fun y => f (.toLp 2 (update x k y)) := by
      simp only [ip,←integral_const_mul,F,u,ce]; congr 1; ext y; /-> y : ℝ  ⊢ n k * ind (xl b ↑k) (xh b ↑k) y * (f (WithLp.toLp 2 (update x k y)) * (ind (xl b ↑k) (xh b ↑k) y * c)) = c * n k * (ind (xl b ↑k) (xh b ↑k) y * f (WithLp.toLp 2 (update x k y))) -/ linear_combination c*n k*f (.toLp 2 (update x k y))*ind_sq (xl b k) (xh b k) y
    rw [div_eq_mul_inv,←nn] at p
    --> p : 0 ≤ v + La b * ((ip (ind (xl b ↑k) (xh b ↑k)) fun y => f (WithLp.toLp 2 (update x k y))) ^ 2 * n k ^ 2)
    rw [this]; /-> ⊢ 0 ≤ c * c * v + La b * (c * n k * ip (ind (xl b ↑k) (xh b ↑k)) fun y => f (WithLp.toLp 2 (update x k y))) ^ 2 -/ linarith [mul_nonneg (mul_self_nonneg c) p]
  have E := efron u U D
  --> E : ∑ i, ip F (Pr (u i) i F) - 2 * ip F F ≤ ip F (Pr (u 0) 0 (Pr (u 1) 1 (Pr (u 2) 2 F)))
  have K := hi_lp.2 (B.hi N.b)
  --> K : HI (fun x => bx b (WithLp.toLp 2 x) * f (WithLp.toLp 2 x)) (ip (bx b) f)
  have it : ∫ x, ∫ y, ∫ z, bx b !₂[x,y,z]*f !₂[x,y,z]=ip (bx b) f := iter3 K
  have P (x) : Pr (u 0) 0 (Pr (u 1) 1 (Pr (u 2) 2 F)) x=(n 0^2*n 1^2*n 2^2*bx b (.toLp 2 x))*ip (bx b) f := by
    rw [←it]; simp only [Pr,ip,←integral_const_mul]
    --> ⊢ ∫ (a : ℝ) (a_1 : ℝ) (a_2 : ℝ), u 0 (x 0) * (u 0 a * (u 1 (update x 0 a 1) * (u 1 a_1 * (u 2 (update (update x 0 a) 1 a_1 2) * (u 2 a_2 * F (update (update (update x 0 a) 1 a_1) 2 a_2)))))) = ∫ (a : ℝ) (a_1 : ℝ) (a_2 : ℝ), … * (bx b !₂[a, a_1, a_2] * f !₂[a, a_1, a_2])
    congr 1; ext p; congr 1; ext q; congr 1; ext r
    --> p q r : ℝ
    --> ⊢ u 0 (x 0) * (u 0 p * (u 1 (update x 0 p 1) * (u 1 q * (u 2 (update (update x 0 p) 1 q 2) * (u 2 r * F (update (update (update x 0 p) 1 q) 2 r)))))) = … * (bx b !₂[p, q, r] * f !₂[p, q, r])
    rw [show update (update (update x 0 p) 1 q) 2 r= ![p,q,r] by ext i; fin_cases i <;> simp,←bx_sq b !₂[p,q,r]]
    --> ⊢ u 0 (x 0) * (u 0 p * (u 1 (update x 0 p 1) * (u 1 q * (u 2 (update (update x 0 p) 1 q 2) * (u 2 r * F ![p, q, r]))))) = … * (bx b !₂[p, q, r] * bx b !₂[p, q, r] * f !₂[p, q, r])
    simp [F,u,bx,Fin.prod_univ_three]; ring
  have v : n 0^2*n 1^2*n 2^2=(bv b)⁻¹ := by simp only [nn,bv,Finset.prod_range,Fin.prod_univ_three,mul_inv]
  have : ip F (Pr (u 0) 0 (Pr (u 1) 1 (Pr (u 2) 2 F)))=ip (bx b) f^2/bv b := ((K.mul (ip (bx b) f/bv b)).cv (fun x => by rw [P,v]; simp only [F]; linear_combination ip (bx b) f/bv b*f (.toLp 2 x)*bx_sq b (.toLp 2 x)) (by ring)).e
  rw [this,e] at E; rw [Fin.sum_univ_three] at E ⊢
  --> E : (ip F (Pr (u 0) 0 F) + ip F (Pr (u 1) 1 F) + ip F (Pr (u 2) 2 F) - 2 * ip (bx b) fun x => f x * f x) ≤ ip (bx b) f ^ 2 / bv b
  --> ⊢ … ≤ ((ip (bx b) fun x => d1 0 f x * d1 0 f x) + ip (bx b) fun x => d1 1 f x * d1 1 f x) + ip (bx b) fun x => d1 2 f x * d1 2 f x
  linarith [one 0,one 1,one 2,mul_le_mul_of_nonneg_left E Lp.le]
end
lemma W_le {b} {x : Space} (h : ∀ k : Fin 3, xl b k<x k ∧ x k ≤ xh b k) : WP x ≤ Hi b := rle fun j hj => by
  --> ⊢ wv j * ga (wa j) (nuc (wn j)) x ≤ wv j * rexp (-wa j * if 0 ≤ wv j then ∑ k ∈ range 3, max 0 (max (xl b k - nuc (wn j) k) (nuc (wn j) k - xh b k)) ^ 2 else ∑ k ∈ range 3, max (xh b k - nuc (wn j) k) (nuc (wn j) k - xl b k) ^ 2)
  have := (f_wa j hj).1
  --> this : 0 < wa j
  simp only [ga,rq,Finset.sum_range,neg_mul]
  --> ⊢ wv j * rexp (-(wa j * ∑ x_1, (x.ofLp x_1 - nuc (wn j) ↑x_1) ^ 2)) ≤ wv j * rexp (-(wa j * if 0 ≤ wv j then ∑ i, max 0 (max (xl b ↑i - nuc (wn j) ↑i) (nuc (wn j) ↑i - xh b ↑i)) ^ 2 else ∑ i, max (xh b ↑i - nuc (wn j) ↑i) (nuc (wn j) ↑i - xl b ↑i) ^ 2))
  split_ifs with p
  --> p : 0 ≤ wv j  ⊢ … ≤ wv j * rexp (-(wa j * …))
  · gcongr _*exp (-(_*?_)); refine sum_le_sum fun k _ => ?_
    --> k : Fin 3;  x✝ : k ∈ univ
    --> ⊢ max 0 (max (xl b ↑k - nuc (wn j) ↑k) (nuc (wn j) ↑k - xh b ↑k)) ^ 2 ≤ (x.ofLp k - nuc (wn j) ↑k) ^ 2
    have := h k; rw [sq_le_sq]; /-> this : xl b ↑k < x.ofLp k ∧ x.ofLp k ≤ xh b ↑k  ⊢ |max 0 (max (xl b ↑k - nuc (wn j) ↑k) (nuc (wn j) ↑k - xh b ↑k))| ≤ |x.ofLp k - nuc (wn j) ↑k| -/ grind
  --> p : ¬0 ≤ wv j  ⊢ … ≤ wv j * rexp (-(wa j * …))
  · apply mul_le_mul_of_nonpos_left _ (not_le.1 p).le
    --> ⊢ … ≤ rexp (-(wa j * ∑ x_1, (x.ofLp x_1 - nuc (wn j) ↑x_1) ^ 2))
    gcongr exp (-(_*?_)); refine sum_le_sum fun k _ => ?_
    --> k : Fin 3;  x✝ : k ∈ univ
    --> ⊢ (x.ofLp k - nuc (wn j) ↑k) ^ 2 ≤ max (xh b ↑k - nuc (wn j) ↑k) (nuc (wn j) ↑k - xl b ↑k) ^ 2
    have := h k; rw [sq_le_sq]; /-> this : xl b ↑k < x.ofLp k ∧ x.ofLp k ≤ xh b ↑k  ⊢ |x.ofLp k - nuc (wn j) ↑k| ≤ |max (xh b ↑k - nuc (wn j) ↑k) (nuc (wn j) ↑k - xl b ↑k)| -/ grind
lemma box_le {f} (N : Nice f) (b) (l : b<nI+1) : ip (bx b) (fun x => WP x*(f x*f x))-cz*ip (bx b) (fun x => f x*f x)-ep*∑ k, ip (bx b) (fun x => d1 k f x*d1 k f x) ≤ (if b<nA then bw b else 0)*ip (bx b) f^2 := by
  have h : b<2*nI+1 := by omega
  have B := bx_bi h; have vp := bv_pos h
  --> B : BI (bx b);  vp : 0 < bv b
  have A1 : HI (fun x => bx b x*WP x) (M1 b) := (HI.rs nW fun j hj => (bx_ga h (f_wa j hj).1 (nuc (wn j))).mul (wv j)).fn fun x => by simp only [WP,mul_sum,mul_left_comm]
  have A2 : HI (fun x => bx b x*(WP x*WP x)) (M2 b) := by
    refine (HI.rs nW fun i hi => HI.rs (i+1) fun j hj => (bx_ga h (add_pos (f_wa i hi).1 (f_wa j (by omega)).1) (c2 i j)).mul (w2 i j)).cv (fun x => by simp only [WP_sq,mul_sum,mul_left_comm (bx b x)]) ?_
    --> ⊢ M2 b = ∑ i ∈ range nW, ∑ i_1 ∈ range (i + 1), w2 i i_1 * ∏ k ∈ range 3, (E1 (wa i + wa i_1) (xh b k - c2 i i_1 k) - E1 (wa i + wa i_1) (xl b k - c2 i i_1 k))
    exact sum_congr rfl fun i _ => sum_congr rfl fun j h => by simp only [T2,if_pos (mem_range.1 h),xh,xl]
  obtain ⟨gp,w⟩ := f_box b l
  --> gp : 0 < ep * La b + cz - Hi b
  --> w : M1 b - cz * bv b + (M2 b - M1 b ^ 2 / bv b) / (ep * La b + cz - Hi b) ≤ (if b < nA then bw b else 0) * bv b ^ 2
  have P := mul_le_mul_of_nonneg_left (poin h N) f_misc.2.2.1.le
  --> P : ep * (La b * ((ip (bx b) fun x => f x * f x) - ip (bx b) f ^ 2 / bv b)) ≤ ep * ∑ k, ip (bx b) fun x => d1 k f x * d1 k f x
  generalize ge : ep*La b+cz-Hi b=g at gp w
  --> g : ℝ;  ge : ep * La b + cz - Hi b = g;  gp : 0 < g
  --> w : M1 b - cz * bv b + (M2 b - M1 b ^ 2 / bv b) / g ≤ (if b < nA then bw b else 0) * bv b ^ 2
  obtain ⟨u,ue⟩ : ∃ u, ip (bx b) f=u*bv b := ⟨_,(div_mul_cancel₀ _ vp.ne').symm⟩
  obtain ⟨m,me⟩ : ∃ u, M1 b=u*bv b := ⟨_,(div_mul_cancel₀ _ vp.ne').symm⟩
  have K := (B.hi (WP_bi.mul (N.b.mul N.b))).le ((((((B.hi (N.b.mul N.b)).mul (ep*La b+cz)).add ((B.hi N.b).mul (2*u*(m-ep*La b-cz)))).add ((bx_hi h).mul (u^2*(ep*La b+cz-2*m+m^2/g)))).add (A1.mul (u^2*(1-2*m/g)))).add (A2.mul (u^2/g))) fun x => by
    --> x : Space
    --> ⊢ bx b x * (WP x * (f x * f x)) ≤ (ep * La b + cz) * (bx b x * (f x * f x)) + 2 * u * (m - ep * La b - cz) * (bx b x * f x) + u ^ 2 * (ep * La b + cz - 2 * m + m ^ 2 / g) * bx b x + u ^ 2 * (1 - 2 * m / g) * (bx b x * WP x) + u ^ 2 / g * (bx b x * (WP x * WP x))
    rw [bx_eq]; split_ifs with i
    --> i : ∀ (k : Fin 3), xl b ↑k < x.ofLp k ∧ x.ofLp k ≤ xh b ↑k
    --> ⊢ 1 * (WP x * (f x * f x)) ≤ (ep * La b + cz) * (1 * (f x * f x)) + 2 * u * (m - ep * La b - cz) * (1 * f x) + … * 1 + u ^ 2 * (1 - 2 * m / g) * (1 * WP x) + u ^ 2 / g * (1 * (WP x * WP x))
    · have a := amgm gp (u*(WP x-m)) (f x-u)
      --> a : 2 * (u * (WP x - m) * (f x - u)) ≤ 1 / g * (u * (WP x - m)) ^ 2 + g * (f x - u) ^ 2
      have c := mul_le_mul_of_nonneg_right (show WP x ≤ ep*La b+cz-g by linarith [W_le i]) (sq_nonneg (f x-u))
      --> c : WP x * (f x - u) ^ 2 ≤ (ep * La b + cz - g) * (f x - u) ^ 2
      linear_combination a+c
    --> i : ¬∀ (k : Fin 3), xl b ↑k < x.ofLp k ∧ x.ofLp k ≤ xh b ↑k
    --> ⊢ 0 * (WP x * (f x * f x)) ≤ (ep * La b + cz) * (0 * (f x * f x)) + 2 * u * (m - ep * La b - cz) * (0 * f x) + … * 0 + u ^ 2 * (1 - 2 * m / g) * (0 * WP x) + u ^ 2 / g * (0 * (WP x * WP x))
    · simp
  --> K : (ip (bx b) fun x => WP x * (f x * f x)) ≤ ((ep * La b + cz) * ip (bx b) fun x => f x * f x) + 2 * u * (m - ep * La b - cz) * ip (bx b) f + u ^ 2 * (ep * La b + cz - 2 * m + m ^ 2 / g) * bv b + u ^ 2 * (1 - 2 * m / g) * M1 b + u ^ 2 / g * M2 b
  have e (u : ℝ) : (u*bv b)^2/bv b=u^2*bv b := by field_simp
  simp only [ue,me,e] at P K w ⊢
  --> P : ep * (La b * ((ip (bx b) fun x => f x * f x) - u ^ 2 * bv b)) ≤ …
  --> K : … ≤ … + 2 * u * (m - ep * La b - cz) * (u * bv b) + … + u ^ 2 * (1 - 2 * m / g) * (m * bv b) + u ^ 2 / g * M2 b
  --> w : m * bv b - cz * bv b + (M2 b - m ^ 2 * bv b) / g ≤ (if b < nA then bw b else 0) * bv b ^ 2
  --> ⊢ … ≤ (if b < nA then bw b else 0) * (u * bv b) ^ 2
  linear_combination K+P+mul_le_mul_of_nonneg_right w (sq_nonneg u)
lemma leaves (x) : ∑ b ∈ range (nI+1), bx b x=bx (pm (2*nI)) x := by
  have inj : Set.InjOn pm (range (2*nI+1)) := fun a ha b hb e => by rw [←(f_perm a (mem_range.1 ha)).2,e,(f_perm b (mem_range.1 hb)).2]
  have im : (range (2*nI+1)).image pm=range (2*nI+1) := eq_of_subset_of_card_le (image_subset_iff.2 fun a ha => mem_range.2 (f_perm a (mem_range.1 ha)).1) (card_image_of_injOn inj).ge
  have a := sum_image (f:=fun b => bx b x) inj
  --> a : ∑ x_1 ∈ image pm (range (2 * nI + 1)), bx x_1 x = ∑ x_1 ∈ range (2 * nI + 1), bx (pm x_1) x
  have st (t) (h : t<nI) : bx (pm (2*t)) x+bx (pm (2*t+1)) x=bx (nI+1+t) x := by
    let k : Fin 3 := ⟨ax t,(f_tree t h 0 (by decide)).1⟩
    refine prod_add_prod_eq (mem_univ k) ?_ ?_ ?_
    --> ⊢ ind (xl (pm (2 * t)) ↑k) (xh (pm (2 * t)) ↑k) (x.ofLp k) + ind (xl (pm (2 * t + 1)) ↑k) (xh (pm (2 * t + 1)) ↑k) (x.ofLp k) = ind (xl (nI + 1 + t) ↑k) (xh (nI + 1 + t) ↑k) (x.ofLp k)
    · obtain ⟨_,a,b,⟨_,c⟩|⟨c,_⟩⟩ := f_tree t h k k.2
      --> left✝¹ : ax t < 3;  a : lo (pm (2 * t)) ↑k = lo (nI + 1 + t) ↑k
      --> b : hi (pm (2 * t + 1)) ↑k = hi (nI + 1 + t) ↑k;  left✝ : ↑k = ax t
      --> c : hi (pm (2 * t)) ↑k = lo (pm (2 * t + 1)) ↑k
      · have p := side (f_perm (2*t) (by omega)).1 k
        --> p : xl (pm (2 * t)) ↑k < xh (pm (2 * t)) ↑k
        have q := side (f_perm (2*t+1) (by omega)).1 k
        --> q : xl (pm (2 * t + 1)) ↑k < xh (pm (2 * t + 1)) ↑k
        simp only [xl,xh,a,b,c,ind] at p q ⊢; clear * - p q; grind
      --> left✝ : ax t < 3;  a : lo (pm (2 * t)) ↑k = lo (nI + 1 + t) ↑k
      --> b : hi (pm (2 * t + 1)) ↑k = hi (nI + 1 + t) ↑k;  c : ↑k ≠ ax t
      --> right✝ : hi (pm (2 * t)) ↑k = hi (nI + 1 + t) ↑k ∧ lo (pm (2 * t + 1)) ↑k = lo (nI + 1 + t) ↑k
      · exact (c rfl).elim
    --> ⊢ ∀ j ∈ univ, j ≠ k → ind (xl (pm (2 * t)) ↑j) (xh (pm (2 * t)) ↑j) (x.ofLp j) = ind (xl (nI + 1 + t) ↑j) (xh (nI + 1 + t) ↑j) (x.ofLp j)
    all_goals
      intro j _ ne
      obtain ⟨_,a,b,⟨c,_⟩|⟨_,c,d⟩⟩ := f_tree t h j j.2
      · exact (ne (Fin.ext c)).elim
      · simp only [xl,xh,a,b,c,d]
  have c (n) (h : n ≤ nI) : ∑ b ∈ range (2*n), bx (pm b) x=∑ t ∈ range n, bx (nI+1+t) x := by
    induction n with
    --> h : 0 ≤ nI  ⊢ ∑ b ∈ range (2 * 0), bx (pm b) x = ∑ t ∈ range 0, bx (nI + 1 + t) x
    | zero => simp
    --> ih : n ≤ nI → ∑ b ∈ range (2 * n), bx (pm b) x = ∑ t ∈ range n, bx (nI + 1 + t) x;  h : n + 1 ≤ nI
    --> ⊢ ∑ b ∈ range (2 * (n + 1)), bx (pm b) x = ∑ t ∈ range (n + 1), bx (nI + 1 + t) x
    | succ n ih => rw [Nat.mul_succ,sum_range_succ,sum_range_succ,sum_range_succ,ih (by omega),←st n h,add_assoc]
  rw [im,sum_range_succ (fun b => bx (pm b) x),c _ le_rfl,show 2*nI+1=nI+1+nI by omega,sum_range_add] at a
  --> a : ∑ x_1 ∈ range (nI + 1), bx x_1 x + ∑ x_1 ∈ range nI, bx (nI + 1 + x_1) x = ∑ t ∈ range nI, bx (nI + 1 + t) x + bx (pm (2 * nI)) x
  linarith
lemma boxes {f} (N : Nice f) : ip WP (fun x => f x*f x)-cz*ip f f-ep*kin f f ≤ ∑ b ∈ range nA, bw b*ip (bx b) f^2 := by
  refine le_trans ?_ ((rle (box_le N)).trans_eq ?_)
  --> ⊢ … ≤ ∑ i ∈ range (nI + 1), (((ip (bx i) fun x => WP x * (f x * f x)) - cz * ip (bx i) fun x => f x * f x) - ep * ∑ k, ip (bx i) fun x => d1 k f x * d1 k f x)
  · have B (b) (h : b<nI+1) := bx_bi (b:=b) (by omega)
    --> B : ∀ b < nI + 1, BI (bx b)
    have S := N.b.mul N.b
    --> S : BI fun x => f x * f x
    refine (((WP_bi.hi S).sub ((N.b.hi N.b).mul cz)).sub ((HI.us fun k => (N.d k).hi (N.d k)).mul ep)).le (HI.rs _ fun b h => (((B b h).hi (WP_bi.mul S)).sub (((B b h).hi S).mul cz)).sub ((HI.us fun k => (B b h).hi ((N.d k).mul (N.d k))).mul ep)) fun x => ?_
    --> x : Space
    --> ⊢ WP x * (f x * f x) - cz * (f x * f x) - ep * ∑ i, d1 i f x * d1 i f x ≤ ∑ i ∈ range (nI + 1), (bx i x * (WP x * (f x * f x)) - cz * (bx i x * (f x * f x)) - ep * ∑ i_1, bx i x * (d1 i_1 f x * d1 i_1 f x))
    simp only [sum_sub_distrib,←mul_sum,←sum_mul,leaves]
    --> ⊢ … ≤ bx (pm (2 * nI)) x * (WP x * (f x * f x)) - cz * (bx (pm (2 * nI)) x * (f x * f x)) - ep * (bx (pm (2 * nI)) x * ∑ i, d1 i f x * d1 i f x)
    rw [bx_eq]; split_ifs with i; /-> i : ∀ (k : Fin 3), xl (pm (2 * nI)) ↑k < x.ofLp k ∧ x.ofLp k ≤ xh (pm (2 * nI)) ↑k  ⊢ … ≤ 1 * (WP x * (f x * f x)) - cz * (1 * (f x * f x)) - ep * (1 * ∑ i, d1 i f x * d1 i f x) -/ simp
    --> i : ¬∀ (k : Fin 3), xl (pm (2 * nI)) ↑k < x.ofLp k ∧ x.ofLp k ≤ xh (pm (2 * nI)) ↑k
    --> ⊢ … ≤ 0 * (WP x * (f x * f x)) - cz * (0 * (f x * f x)) - ep * (0 * ∑ i, d1 i f x * d1 i f x)
    have w : WP x ≤ cz := le_trans (rle fun j hj => by
      --> j : ℕ;  hj : j < nW  ⊢ wv j * ga (wa j) (nuc (wn j)) x ≤ max (wv j) 0 * rexp (-wa j * 3600)
      obtain ⟨k,hk⟩ := not_forall.1 i
      --> k : Fin 3;  hk : ¬(xl (pm (2 * nI)) ↑k < x.ofLp k ∧ x.ofLp k ≤ xh (pm (2 * nI)) ↑k)
      obtain ⟨a,b⟩ := f_root j hj k k.2
      --> a : xl (pm (2 * nI)) ↑k + 60 ≤ nuc (wn j) ↑k;  b : nuc (wn j) ↑k + 60 ≤ xh (pm (2 * nI)) ↑k
      have : 3600 ≤ rq (nuc (wn j)) x := le_trans (by
        --> ⊢ 3600 ≤ (x.ofLp k - nuc (wn j) ↑k) ^ 2
        rcases not_and_or.1 hk with h|h <;> push Not at h <;> nlinarith) (single_le_sum (f:=fun k : Fin 3 => (x k-nuc (wn j) k)^2) (fun _ _ => sq_nonneg _) (mem_univ k))
      exact mul_le_mul (le_max_left _ _) (exp_le_exp.2 (by nlinarith [(f_wa j hj).1])) (exp_pos _).le (le_max_right _ _)) f_out
    linarith [mul_le_mul_of_nonneg_right w (mul_self_nonneg (f x)),mul_nonneg f_misc.2.2.1.le (sum_nonneg (s:=univ) fun k _ => mul_self_nonneg (d1 k f x))]
  --> ⊢ ∑ i ∈ range (nI + 1), (if i < nA then bw i else 0) * ip (bx i) f ^ 2 = ∑ b ∈ range nA, bw b * ip (bx b) f ^ 2
  · simp only [ite_mul,zero_mul,←sum_filter]; congr 1; ext b; have := f_misc.2.2.2.2.2; simp; /-> b : ℕ;  this : nA ≤ nI + 1  ⊢ b < nA → b ≤ nI -/ omega
lemma act {b} (h : b<nA) : b<2*nI+1 := by have := f_misc.2.2.2.2.2; /-> this : nA ≤ nI + 1 -/ omega
lemma GG_eq (c) : ∑ l ∈ range nG, gw l*hf (gs l) (lc nA bx c)=∑ a ∈ range nA, ∑ b ∈ range nA, c a*c b*GG a b := by
  simp only [GG,mul_sum]; simp only [sum_comm (s:=range nA) (t:=range nG)]
  --> ⊢ … = ∑ y ∈ range nG, ∑ x ∈ range nA, ∑ x_1 ∈ range nA, c x * c x_1 * (gv y * ∏ k ∈ range 3, (T3 k (hi x k) (lo x_1 k) y - T3 k (hi x k) (hi x_1 k) y - (T3 k (lo x k) (lo x_1 k) y - T3 k (lo x k) (hi x_1 k) y)))
  refine sum_congr rfl fun l hl => ?_
  --> l : ℕ;  hl : l ∈ range nG
  --> ⊢ gw l * hf (gs l) (lc nA bx c) = ∑ x ∈ range nA, ∑ x_1 ∈ range nA, c x * c x_1 * (gv l * ∏ k ∈ range 3, (T3 k (hi x k) (lo x_1 k) l - T3 k (hi x k) (hi x_1 k) l - (T3 k (lo x k) (lo x_1 k) l - T3 k (lo x k) (hi x_1 k) l)))
  have p : 0<π^2/gs l := div_pos (by positivity) (f_gs l (mem_range.1 hl))
  have ct : Continuous (E1 (π^2/gs l)) := continuous_iff_continuousAt.2 fun x => (E1_d p x).continuousAt
  have J (x) := ((HI.rs nA fun b hb => (bx_ga (act hb) p (co x)).mul (c b*vol (gs l))).fn (g:=fun y => lc nA bx c y*hk (gs l) (x-y)) fun y => by simp only [lc,sum_mul,hk,rq_co,ga]; congr! 1; ring).e
  --> J : ∀ (x : Space), ∫ (x_1 : Space), lc nA bx c x_1 * hk (gs l) (x - x_1) = ∑ i ∈ range nA, c i * vol (gs l) * ∏ k ∈ range 3, (E1 (π ^ 2 / gs l) (xh i k - co x k) - E1 (π ^ 2 / gs l) (xl i k - co x k))
  simp only [hf,J]; rw [←integral_const_mul]
  --> ⊢ ∫ (a : Space), gw l * (lc nA bx c a * ∑ i ∈ range nA, c i * vol (gs l) * ∏ k ∈ range 3, (E1 (π ^ 2 / gs l) (xh i k - co a k) - E1 (π ^ 2 / gs l) (xl i k - co a k))) = …
  refine ((HI.rs nA fun a ha => HI.rs nA fun b hb => (HI.sp fun k => ind_ftc (side (act ha) k) (fun x => ((E2_d p _).comp_sub_const x (xl b k)).fun_sub ((E2_d p _).comp_sub_const x (xh b k))) (by fun_prop)).mul (c a*c b*gv l)).cv (fun x => ?_) ?_).e
  --> x : Space
  --> ⊢ gw l * (lc nA bx c x * ∑ i ∈ range nA, c i * vol (gs l) * ∏ k ∈ range 3, (E1 (π ^ 2 / gs l) (xh i k - co x k) - E1 (π ^ 2 / gs l) (xl i k - co x k))) = ∑ i ∈ range nA, ∑ i_1 ∈ range nA, c i * c i_1 * gv l * ∏ i_2, ind (xl i ↑i_2) (xh i ↑i_2) (x.ofLp i_2) * (E1 (π ^ 2 / gs l) (x.ofLp i_2 - xl i_1 ↑i_2) - E1 (π ^ 2 / gs l) (x.ofLp i_2 - xh i_1 ↑i_2))
  · rw [lc,sum_mul_sum]; simp only [mul_sum]; congr! 2 with a _ b _
    --> a : ℕ;  a✝¹ : a ∈ range nA;  b : ℕ;  a✝ : b ∈ range nA
    --> ⊢ gw l * (c a * bx a x * (c b * vol (gs l) * ∏ k ∈ range 3, (E1 (π ^ 2 / gs l) (xh b k - co x k) - E1 (π ^ 2 / gs l) (xl b k - co x k)))) = c a * c b * gv l * ∏ x_1, ind (xl a ↑x_1) (xh a ↑x_1) (x.ofLp x_1) * (E1 (π ^ 2 / gs l) (x.ofLp x_1 - xl b ↑x_1) - E1 (π ^ 2 / gs l) (x.ofLp x_1 - xh b ↑x_1))
    have o (y : ℝ) (k) : E1 (π^2/gs l) (y-x k)= -E1 (π^2/gs l) (x k-y) := by rw [←E1_o,neg_sub]
    simp only [Finset.prod_range,co_f,o (xl _ _),o (xh _ _),neg_sub_neg,prod_mul_distrib,bx,gv]; /-> ⊢ gw l * ((c a * ∏ x_1, …) * (c b * vol (gs l) * ∏ x_1, …)) = c a * c b * (gw l * vol (gs l)) * ((∏ x_1, ind (xl a ↑x_1) (xh a ↑x_1) (x.ofLp x_1)) * ∏ x_1, (E1 (π ^ 2 / gs l) (x.ofLp x_1 - xl b ↑x_1) - E1 (π ^ 2 / gs l) (x.ofLp x_1 - xh b ↑x_1))) -/ ring
  --> ⊢ … = ∑ i ∈ range nA, ∑ i_1 ∈ range nA, c i * c i_1 * gv l * ∏ i_2, (E2 (π ^ 2 / gs l) (xh i ↑i_2 - xl i_1 ↑i_2) - E2 (π ^ 2 / gs l) (xh i ↑i_2 - xh i_1 ↑i_2) - (E2 (π ^ 2 / gs l) (xl i ↑i_2 - xl i_1 ↑i_2) - E2 (π ^ 2 / gs l) (xl i ↑i_2 - xh i_1 ↑i_2)))
  · simp only [Finset.prod_range,T3,xl,xh,mul_assoc]
lemma GG_comm (a b) : GG a b=GG b a := by
  have e (k x y l) : T3 k x y l=T3 k y x l := by rw [T3,T3,←neg_sub,E2,E2,E1_o,neg_mul_neg,neg_sq]
  refine sum_congr rfl fun l _ => congrArg _ (prod_congr rfl fun k _ => ?_)
  --> l : ℕ;  x✝¹ : l ∈ range nG;  k : ℕ;  x✝ : k ∈ range 3
  --> ⊢ T3 k (hi a k) (lo b k) l - T3 k (hi a k) (hi b k) l - (T3 k (lo a k) (lo b k) l - T3 k (lo a k) (hi b k) l) = T3 k (hi b k) (lo a k) l - T3 k (hi b k) (hi a k) l - (T3 k (lo b k) (lo a k) l - T3 k (lo b k) (hi a k) l)
  simp only [e k (hi b k),e k (lo b k)]; /-> ⊢ … = T3 k (lo a k) (hi b k) l - T3 k (hi a k) (hi b k) l - (T3 k (lo a k) (lo b k) l - T3 k (hi a k) (lo b k) l) -/ ring
lemma index {f} (N : Nice f) (z : ∀ i<12, ∑ b ∈ range nA, bw b*ip (bx b) f*zz b i=0) : ip WP (fun x => f x*f x) ≤ th*kin f f+rho*ip f f := by
  obtain ⟨c,ce⟩ : ∃ c : ℕ → ℝ, ∀ b, bw b*ip (bx b) f=c b := ⟨_,fun _ => rfl⟩
  simp only [ce] at z
  --> z : ∀ i < 12, ∑ x ∈ range nA, c x * zz x i = 0
  have B := lc_bi (fun b h => bx_bi (act h)) c
  --> B : BI (lc nA (fun b => bx b) c)
  have ab (x) : |lc nA bx c x| ≤ ∑ b ∈ range nA, |c b| *bx b x := (abs_sum_le_sum_abs _ _).trans_eq (by simp only [abs_mul,abs_of_nonneg (bx_01 _ _).1])
  have G := green B N (C:=∑ b ∈ range nA, |c b|) fun x => (ab x).trans (rle fun b _ => mul_le_of_le_one_right (abs_nonneg _) (bx_01 _ _).2)
  --> G : 2 * ip f (lc nA (fun b => bx b) c) ≤ (th - ep) * kin f f + ka * ip f f + (∑ l ∈ range nG, gw l * hf (gs l) (lc nA (fun b => bx b) c) + 1 / 10 ^ 30 * ((∑ b ∈ range nA, |c b|) * ∫ (x : Space), |lc nA (fun b => bx b) c x|))
  have L := ((HI.of B.abs.i).le (HI.rs nA fun b h => (bx_hi (act h)).mul |c b|) ab).trans (rle fun b h => mul_le_mul_of_nonneg_left (f_bw b h).2 (abs_nonneg _))
  --> L : ∫ (x : Space), |lc nA (fun b => bx b) c x| ≤ ∑ i ∈ range nA, |c i| * 10000
  rw [←sum_mul] at L
  --> L : ∫ (x : Space), |lc nA (fun b => bx b) c x| ≤ (∑ i ∈ range nA, |c i|) * 10000
  replace L := mul_le_mul_of_nonneg_left L (show 0 ≤ ∑ b ∈ range nA, |c b| by positivity)
  --> L : (∑ b ∈ range nA, |c b|) * … ≤ (∑ b ∈ range nA, |c b|) * ((∑ i ∈ range nA, |c i|) * 10000)
  have CS := sq_sum_le_card_mul_sum_sq (s:=range nA) (f:=fun b => |c b|)
  --> CS : (∑ i ∈ range nA, |c i|) ^ 2 ≤ ↑(#(range nA)) * ∑ i ∈ range nA, |c i| ^ 2
  simp only [card_range,sq_abs] at CS
  --> CS : (∑ i ∈ range nA, |c i|) ^ 2 ≤ ↑nA * ∑ x ∈ range nA, c x ^ 2
  have e : ip f (lc nA bx c)=∑ b ∈ range nA, bw b*ip (bx b) f^2 := ((HI.rs nA fun b h => ((bx_bi (act h)).hi N.b).mul (c b)).cv (fun x => by rw [lc,mul_sum]; congr! 1; ring) (by simp only [←ce,sq,mul_assoc])).e
  have P := f_big c
  simp only [mul_sub,sub_mul,mul_add,add_mul,sum_sub_distrib,sum_add_distrib] at P
  --> P : 0 ≤ ∑ x ∈ range nA, ∑ x_1 ∈ range nA, (c x * if x = x_1 then 1 / bw x - ↑nA / 10 ^ 26 else 0) * c x_1 + ∑ x ∈ range nA, ∑ x_1 ∈ range nA, (c x * ∑ i ∈ range 12, zz x i * zz x_1 i) * c x_1 - ∑ x ∈ range nA, ∑ x_1 ∈ range nA, (c x * if x_1 ≤ x then wt x x_1 * GG x x_1 else 0) * c x_1
  have p1 : ∑ a ∈ range nA, ∑ b ∈ range nA, c a*(if a=b then 1/bw a-(nA:ℝ)/10^26 else 0)*c b=∑ b ∈ range nA, bw b*ip (bx b) f^2-nA/10^26*∑ b ∈ range nA, c b^2 := by
    rw [mul_sum,←sum_sub_distrib]; refine sum_congr rfl fun a h => ?_
    --> a : ℕ;  h : a ∈ range nA  ⊢ … = bw a * ip (bx a) f ^ 2 - ↑nA / 10 ^ 26 * c a ^ 2
    have := (f_bw a (mem_range.1 h)).1
    --> this : 0 < bw a
    simp only [mul_ite,ite_mul,mul_zero,zero_mul,sum_ite_eq,h,if_true,←ce]; /-> ⊢ bw a * ip (bx a) f * (1 / bw a - ↑nA / 10 ^ 26) * (bw a * ip (bx a) f) = bw a * ip (bx a) f ^ 2 - ↑nA / 10 ^ 26 * (bw a * ip (bx a) f) ^ 2 -/ field_simp
  have p2 : ∑ a ∈ range nA, ∑ b ∈ range nA, c a*(∑ i ∈ range 12, zz a i*zz b i)*c b=0 := sum_eq_zero fun a _ => by
    --> a : ℕ;  x✝ : a ∈ range nA  ⊢ ∑ b ∈ range nA, (c a * ∑ i ∈ range 12, zz a i * zz b i) * c b = 0
    simp only [mul_sum,sum_mul]; rw [sum_comm]; refine sum_eq_zero fun i h => ?_
    --> i : ℕ;  h : i ∈ range 12  ⊢ ∑ x ∈ range nA, c a * (zz a i * zz x i) * c x = 0
    rw [←mul_zero (c a*zz a i),←z i (mem_range.1 h),mul_sum]; congr! 1; /-> a✝ : x✝ ∈ range nA  ⊢ c a * (zz a i * zz x✝ i) * c x✝ = c a * zz a i * (c x✝ * zz x✝ i) -/ ring
  have p3 : ∑ a ∈ range nA, ∑ b ∈ range nA, c a*(if b ≤ a then wt a b*GG a b else 0)*c b=∑ a ∈ range nA, ∑ b ∈ range nA, c a*c b*GG a b := by
    rw [←tri nA (fun a b => c a*c b*GG a b) fun a b => by rw [GG_comm]; /-> a b : ℕ  ⊢ c a * c b * GG b a = c b * c a * GG b a -/ ring]
    --> ⊢ … = ∑ i ∈ range nA, ∑ j ∈ range (i + 1), wt i j * (c i * c j * GG i j)
    refine sum_congr rfl fun a h => ?_
    --> a : ℕ;  h : a ∈ range nA  ⊢ … = ∑ j ∈ range (a + 1), wt a j * (c a * c j * GG a j)
    simp only [mul_ite,ite_mul,mul_zero,zero_mul,←sum_filter]
    --> ⊢ ∑ a_1 ∈ range nA with a_1 ≤ a, c a * (wt a a_1 * GG a a_1) * c a_1 = …
    exact sum_congr (by ext b; simp at h ⊢; omega) fun _ _ => by ring
  rw [p1,p2,p3] at P; rw [GG_eq,e] at G
  --> G : 2 * ∑ b ∈ range nA, bw b * ip (bx b) f ^ 2 ≤ (th - ep) * kin f f + ka * ip f f + (∑ a ∈ range nA, ∑ b ∈ range nA, c a * c b * GG a b + …)
  --> P : 0 ≤ ∑ b ∈ range nA, bw b * ip (bx b) f ^ 2 - ↑nA / 10 ^ 26 * ∑ b ∈ range nA, c b ^ 2 + 0 - ∑ a ∈ range nA, ∑ b ∈ range nA, c a * c b * GG a b
  unfold rho; /-> ⊢ (ip WP fun x => f x * f x) ≤ th * kin f f + (ka + cz) * ip f f -/ linarith [boxes N]

end
noncomputable section
open MeasureTheory Numerics Real Function Filter Topology
open Finset hiding max min
set_option maxHeartbeats 1000000
lemma req {n} {f g : ℕ → ℝ} (h : ∀ i<n, f i=g i) : ∑ i ∈ range n, f i=∑ i ∈ range n, g i := sum_congr rfl fun i k => h i (mem_range.1 k)
def gb (p : ℕ) := ga (ba p) (bc p)
lemma gb_sm (p) : ContDiff ℝ (⊤:ℕ∞) (gb p) := ga_sm _ _
lemma gb_line (p) (x : Space) (k) : HasDerivAt (fun t : ℝ => gb p (x+t • EuclideanSpace.single k 1)) (-2*ba p*(x k-bc p k)*gb p x) 0 :=
  (((rq_line (bc p) x k).const_mul (-ba p)).exp).congr_deriv (by simp only [gb,ga,zero_smul,add_zero]; /-> ⊢ rexp (-ba p * rq (bc p) x) * (-ba p * (2 * (x.ofLp k - bc p ↑k))) = -2 * ba p * (x.ofLp k - bc p ↑k) * rexp (-ba p * rq (bc p) x) -/ ring)
lemma gb_d (p k) : d1 k (gb p)=fun x => -2*ba p*(x k-bc p k)*gb p x := funext fun x => d1_line ((gb_sm p).differentiable (by simp) x) (gb_line p x k)
lemma gb_df (p k) : Differentiable ℝ (d1 k (gb p)) := by rw [gb_d]; unfold gb ga rq; /-> ⊢ Differentiable ℝ fun x => -2 * ba p * (x.ofLp k - bc p ↑k) * rexp (-ba p * ∑ k, (x.ofLp k - bc p ↑k) ^ 2) -/ fun_prop
lemma gb_dd (p k) : d1 k (d1 k (gb p))=fun x => (4*ba p^2*(x k-bc p k)^2-2*ba p)*gb p x := funext fun x => d1_line (gb_df p k x) (by
  --> ⊢ HasDerivAt (fun t => d1 k (gb p) (x + t • EuclideanSpace.single k 1)) ((4 * ba p ^ 2 * (x.ofLp k - bc p ↑k) ^ 2 - 2 * ba p) * gb p x) 0
  rw [gb_d]; /-> ⊢ HasDerivAt (fun t => (fun x => -2 * ba p * (x.ofLp k - bc p ↑k) * gb p x) (x + t • EuclideanSpace.single k 1)) … 0 -/ exact (((x_line (bc p k) x k).const_mul (-2*ba p)).mul (gb_line p x k)).congr_deriv (by simp only [zero_smul,add_zero]; /-> ⊢ -2 * ba p * 1 * gb p x + -2 * ba p * (x.ofLp k - bc p ↑k) * (-2 * ba p * (x.ofLp k - bc p ↑k) * gb p x) = … * gb p x -/ ring))
lemma BI.fn {E} [MeasureSpace E] {f g : E → ℝ} (h : BI f) (e : ∀ x, g x=f x) : BI g := by rwa [funext e]
lemma xg_bi {a} (h : 0<a) (c : ℕ → ℝ) (k : Fin 3) : BI fun x => (x k-c k)*ga a c x := by
  have b : Bd fun x => (x k-c k)*ga (a/2) c x := by
    refine ⟨Continuous.measurable (by fun_prop),1+2/a,fun x => ?_⟩
    --> x : Space  ⊢ |(x.ofLp k - c ↑k) * ga (a / 2) c x| ≤ 1 + 2 / a
    have l : (x k-c k)^2 ≤ rq c x := single_le_sum (f:=fun k : Fin 3 => (x k-c k)^2) (fun _ _ => sq_nonneg _) (mem_univ k)
    rw [abs_mul,abs_of_pos (ga_pos ..),ga,neg_mul,exp_neg,mul_inv_le_iff₀ (exp_pos _)]
    --> ⊢ |x.ofLp k - c ↑k| ≤ (1 + 2 / a) * rexp (a / 2 * rq c x)
    refine le_trans ?_ (mul_le_mul_of_nonneg_left (add_one_le_exp _) (by positivity))
    --> ⊢ |x.ofLp k - c ↑k| ≤ (1 + 2 / a) * (a / 2 * rq c x + 1)
    rw [show (1+2/a)*(a/2*rq c x+1)=1+rq c x+a*rq c x/2+2/a by field_simp; /-> ⊢ (a + 2) * (a * rq c x + 2) = a * (2 * (1 + rq c x) + a * rq c x) + 2 ^ 2 -/ ring]
    --> ⊢ |x.ofLp k - c ↑k| ≤ 1 + rq c x + a * rq c x / 2 + 2 / a
    nlinarith [sq_abs (x k-c k),sq_nonneg (|x k-c k|-1),abs_nonneg (x k-c k),mul_nonneg h.le ((sq_nonneg _).trans l),show 0<2/a by positivity]
  exact (b.bi (ga_bi (half_pos h) c)).fn fun x => by simp only [ga,mul_assoc,←exp_add]; /-> x : Space  ⊢ (x.ofLp k - c ↑k) * rexp (-a * rq c x) = (x.ofLp k - c ↑k) * rexp (-(a / 2) * rq c x + -(a / 2) * rq c x) -/ ring_nf
def lap (p : ℕ) (x : Space) := ∑ k, d1 k (d1 k (gb p)) x
lemma el_hi {a} (h : 0<a) (c q) : HI (fun x : Space => (∑ k : Fin 3, (4*ba q^2*(x k-bc q k)^2-2*ba q))*ga a c x) (vol a*EL q a (dq c (bc q))) :=
  (HI.us fun k : Fin 3 => mom3 h c k k (4*ba q^2*(c k-bc q k)^2-2*ba q) (8*ba q^2*(c k-bc q k)) (4*ba q^2) 1 0 0).cv (fun x => by simp only [Fin.sum_univ_three]; ring) (by simp [Fin.sum_univ_three,EL,dq,s3]; /-> ⊢ vol a * (4 * ba q ^ 2 * ((c 0 - bc q 0) ^ 2 + (c 1 - bc q 1) ^ 2 + (c 2 - bc q 2) ^ 2 + 3 / (2 * a)) - 6 * ba q) = (4 * ba q ^ 2 * (c 0 - bc q 0) ^ 2 - 2 * ba q + 4 * ba q ^ 2 / (2 * a)) * vol a + (4 * ba q ^ 2 * (c 1 - bc q 1) ^ 2 - 2 * ba q + 4 * ba q ^ 2 / (2 * a)) * vol a + (4 * ba q ^ 2 * (c 2 - bc q 2) ^ 2 - 2 * ba q + 4 * ba q ^ 2 / (2 * a)) * vol a -/ ring)
lemma ip_lc {n f g} (h : ∀ p<n, BI (f p)) (b : BI g) (c) : ip (lc n f c) g=∑ p ∈ range n, c p*ip (f p) g :=
  ((HI.rs n fun p l => ((h p l).hi b).mul (c p)).fn fun x => by simp only [lc,sum_mul,mul_assoc]).e
lemma lc_hi {n f g} {M : ℕ → ℕ → ℝ} (h : ∀ p<n, ∀ q<n, HI (fun x : Space => f p x*g q x) (M p q)) (c d) : HI (fun x => lc n f c x*lc n g d x) (∑ p ∈ range n, ∑ q ∈ range n, c p*d q*M p q) := HI.bil h c d
variable [FF]
section
variable {p q : ℕ} (P : p<nb+nh) (Q : q<nb+nh)
include P
lemma gb_n : Nice (gb p) := ⟨gb_sm p,ga_bi (f_ba p P) _,fun k => ((xg_bi (f_ba p P) (bc p) k).cm (-2*ba p)).fn fun x => by rw [gb_d]; simp only [gb]; /-> ⊢ -2 * ba p * (x.ofLp k - bc p ↑k) * ga (ba p) (bc p) x = -2 * ba p * ((x.ofLp k - bc p ↑k) * ga (ba p) (bc p) x) -/ ring⟩
lemma dd_bi (k) : BI (d1 k (d1 k (gb p))) := by
  have b := xg_bi (half_pos (f_ba p P)) (bc p) k
  --> b : BI fun x => (x.ofLp k - bc p ↑k) * ga (ba p / 2) (bc p) x
  refine (((b.mul b).cm (4*ba p^2)).sub ((gb_n P).b.cm (2*ba p))).fn fun x => ?_
  --> x : Space
  --> ⊢ d1 k (d1 k (gb p)) x = 4 * ba p ^ 2 * ((x.ofLp k - bc p ↑k) * ga (ba p / 2) (bc p) x * ((x.ofLp k - bc p ↑k) * ga (ba p / 2) (bc p) x)) - 2 * ba p * gb p x
  have : gb p x=ga (ba p/2) (bc p) x*ga (ba p/2) (bc p) x := by simp only [gb,ga,←exp_add]; /-> ⊢ rexp (-ba p * rq (bc p) x) = rexp (-(ba p / 2) * rq (bc p) x + -(ba p / 2) * rq (bc p) x) -/ ring_nf
  simp only [gb_dd,this]; /-> ⊢ (4 * ba p ^ 2 * (x.ofLp k - bc p ↑k) ^ 2 - 2 * ba p) * (ga (ba p / 2) (bc p) x * ga (ba p / 2) (bc p) x) = … - 2 * ba p * (ga (ba p / 2) (bc p) x * ga (ba p / 2) (bc p) x) -/ ring
lemma lap_bi : BI (lap p) := BI.sum _ fun k _ => dd_bi P k
lemma lap_hi {f} (N : Nice f) : HI (fun x => lap p x*f x) (-kin (gb p) f) :=
  (HI.us fun k => (dd_bi P k).hi N.b).cv (fun x => sum_mul ..) (by simp [kin,fun k => ibp k (gb_df p k) ((gb_n P).d k).b (dd_bi P k).b N])
include Q
lemma pa_p : 0<PA p q := add_pos (f_ba p P) (f_ba q Q)
lemma gb_m (x) : gb p x*gb q x=PK p q*ga (PA p q) (PC p q) x := ga_mul (pa_p P Q) _ _ x
lemma gb_hi {f : Space → ℝ} {a} (h : HI (fun x => f x*ga (PA p q) (PC p q) x) a) : HI (fun x => f x*(gb p x*gb q x)) (PK p q*a) := (h.mul _).fn fun x => by rw [gb_m P Q]; /-> ⊢ f x * (PK p q * ga (PA p q) (PC p q) x) = PK p q * (f x * ga (PA p q) (PC p q) x) -/ ring
lemma ss_hi : HI (fun x => gb p x*gb q x) (SS p q) := ((ga_hi (pa_p P Q) _).mul _).fn (gb_m P Q)
lemma tt_hi : HI (fun x => ∑ k, d1 k (gb p) x*d1 k (gb q) x) (TT p q) :=
  (HI.us fun k : Fin 3 => (gb_hi P Q (mom3 (pa_p P Q) (PC p q) k k (PC p q k-bc p k) 1 0 (PC p q k-bc q k) 1 0)).mul (4*ba p*ba q)).cv (fun x => by simp only [gb_d,Fin.sum_univ_three]; ring) (by simp [TT,SS,s3,Fin.sum_univ_three]; ring)
lemma ls_hi : HI (fun x => gb p x*lap q x) (LS p q) :=
  (gb_hi P Q (el_hi (pa_p P Q) _ q)).cv (fun x => by simp only [lap,gb_dd,←sum_mul]; ring) (by simp only [LS,SS,dq]; /-> ⊢ PK p q * vol (PA p q) * EL q (PA p q) (∑ k ∈ range 3, (PC p q k - bc q k) ^ 2) = PK p q * (vol (PA p q) * EL q (PA p q) (∑ k ∈ range 3, (PC p q k - bc q k) ^ 2)) -/ ring)
lemma ll_hi : HI (fun x => lap p x*lap q x) (LL p q) :=
  (HI.us fun k : Fin 3 => HI.us fun l : Fin 3 => gb_hi P Q (mom3 (pa_p P Q) (PC p q) k l (4*ba p^2*(PC p q k-bc p k)^2-2*ba p) (8*ba p^2*(PC p q k-bc p k)) (4*ba p^2) (4*ba q^2*(PC p q l-bc q l)^2-2*ba q) (8*ba q^2*(PC p q l-bc q l)) (4*ba q^2))).cv
  (fun x => by simp only [lap,gb_dd]; rw [sum_mul_sum]; exact sum_congr rfl fun _ _ => sum_congr rfl fun _ _ => by ring) (by simp only [LL,SS,EL,s3,Fin.sum_univ_three]; simp; ring)
lemma wp_m (x) : WP x*(gb p x*gb q x)=∑ j ∈ range nW, wv j*PK p q*KK (PA p q) (wa j) (dq (PC p q) (nuc (wn j)))*ga (PA p q+wa j) (fun k => mix (PA p q) (wa j) (PC p q k) (nuc (wn j) k)) x := by
  rw [gb_m P Q,WP,sum_mul]; /-> ⊢ ∑ i ∈ range nW, wv i * ga (wa i) (nuc (wn i)) x * (PK p q * ga (PA p q) (PC p q) x) = … -/ exact req fun j h => by linear_combination wv j*PK p q*ga_mul (add_pos (pa_p P Q) (f_wa j h).1) (PC p q) (nuc (wn j)) x
lemma ws_hi : HI (fun x => WP x*(gb p x*gb q x)) (WS p q) := by
  simp only [wp_m P Q]; /-> ⊢ HI (fun x => ∑ j ∈ range nW, wv j * PK p q * KK (PA p q) (wa j) (dq (PC p q) (nuc (wn j))) * ga (PA p q + wa j) (fun k => mix (PA p q) (wa j) (PC p q k) (nuc (wn j) k)) x) (WS p q) -/ exact HI.rs nW fun j h => (ga_hi (add_pos (pa_p P Q) (f_wa j h).1) _).mul _
lemma wl_hi : HI (fun x => WP x*(gb p x*lap q x)) (WL p q) := by
  have e (x) : WP x*(gb p x*lap q x)=WP x*(gb p x*gb q x)*∑ k : Fin 3, (4*ba q^2*(x k-bc q k)^2-2*ba q) := by simp only [lap,gb_dd,←sum_mul]; /-> ⊢ WP x * (gb p x * ((∑ i, (4 * ba q ^ 2 * (x.ofLp i - bc q ↑i) ^ 2 - 2 * ba q)) * gb q x)) = WP x * (gb p x * gb q x) * ∑ x_1, (4 * ba q ^ 2 * (x.ofLp x_1 - bc q ↑x_1) ^ 2 - 2 * ba q) -/ ring
  simp only [e,wp_m P Q,sum_mul]
  --> ⊢ HI (fun x => ∑ i ∈ range nW, wv i * PK p q * KK (PA p q) (wa i) (dq (PC p q) (nuc (wn i))) * ga (PA p q + wa i) (fun k => mix (PA p q) (wa i) (PC p q k) (nuc (wn i) k)) x * ∑ x_1, (4 * ba q ^ 2 * (x.ofLp x_1 - bc q ↑x_1) ^ 2 - 2 * ba q)) (WL p q)
  exact HI.rs nW fun j h => ((el_hi (add_pos (pa_p P Q) (f_wa j h).1) (fun k => mix (PA p q) (wa j) (PC p q k) (nuc (wn j) k)) q).mul (wv j*PK p q*KK (PA p q) (wa j) (dq (PC p q) (nuc (wn j))))).cv (fun x => by ring) (by simp only [W1,dq]; ring)
lemma ww_hi (l : q ≤ p) : HI (fun x => WP x*WP x*(gb p x*gb q x)) (WW p q) := by
  rw [WW,if_pos l]; apply gb_hi P Q
  --> ⊢ HI (fun x => WP x * WP x * ga (PA p q) (PC p q) x) (∑ i ∈ range nW, ∑ j ∈ range (i + 1), w2 i j * fastK (piC / (PA p q + waS i j)) (PN p q * waS i j * (sqq (PC p q 0 - c2 i j 0) + sqq (PC p q 1 - c2 i j 1) + sqq (PC p q 2 - c2 i j 2))))
  have e (i j) : fastK (piC/(PA p q+waS i j)) (PN p q*waS i j*(sqq (PC p q 0-c2 i j 0)+sqq (PC p q 1-c2 i j 1)+sqq (PC p q 2-c2 i j 2)))=KK (PA p q) (wa i+wa j) (dq (PC p q) (c2 i j))*vol (PA p q+(wa i+wa j)) := by
    have c (r : ℝ) : √r^3=r*√r := by
      rcases le_total 0 r with h|h
      --> h : 0 ≤ r
      · rw [pow_succ,sq_sqrt h]
      --> h : r ≤ 0
      · simp [sqrt_eq_zero_of_nonpos h]
    have d (a b x : ℝ) : π/(a+b)*(-a/π*b*x)= -(a*b/(a+b))*x := by
      linear_combination (-(a*b/(a+b))*x)*mul_inv_cancel₀ pi_ne_zero
    simp only [fastK,piC,waS,PN,sqq,KK,vol,c,d,dq,s3,pow_two]
  simp only [e]
  --> ⊢ HI … (∑ x ∈ range nW, ∑ x_1 ∈ range (x + 1), w2 x x_1 * (KK (PA p q) (wa x + wa x_1) (dq (PC p q) (c2 x x_1)) * vol (PA p q + (wa x + wa x_1))))
  simp only [WP_sq,sum_mul]
  --> ⊢ HI (fun x => ∑ x_1 ∈ range nW, ∑ i ∈ range (x_1 + 1), w2 x_1 i * ga (wa x_1 + wa i) (c2 x_1 i) x * ga (PA p q) (PC p q) x) …
  exact HI.rs nW fun i h => HI.rs _ fun j k => ((gg_hi (add_pos (pa_p P Q) (add_pos (f_wa i h).1 (f_wa j (by omega)).1)) (PC p q) (c2 i j)).mul (w2 i j)).fn fun x => by ring
def rb (p : ℕ) (x : Space) := rho*gb p x-th*lap p x-WP x*gb p x
lemma h1_hi : HI (fun x => gb p x*rb q x) (H1 p q) := ((((ss_hi P Q).mul rho).sub ((ls_hi P Q).mul th)).sub (ws_hi P Q)).fn fun x => by unfold rb; /-> ⊢ gb p x * (rho * gb q x - th * lap q x - WP x * gb q x) = rho * (gb p x * gb q x) - th * (gb p x * lap q x) - WP x * (gb p x * gb q x) -/ ring
lemma h2_hi : HI (fun x => rb p x*rb q x) (H2 p q) := by
  have w : HI (fun x => WP x*WP x*(gb p x*gb q x)) (if q ≤ p then WW p q else WW q p) := by
    split_ifs with h; /-> h : q ≤ p  ⊢ HI (fun x => WP x * WP x * (gb p x * gb q x)) (WW p q) -/ exacts [ww_hi P Q h,(ww_hi Q P (by omega)).fn fun x => by ring]
  exact ((((h1_hi P Q).mul rho).sub (((((ls_hi Q P).mul rho).sub ((ll_hi P Q).mul th)).sub (wl_hi Q P)).mul th)).sub ((((ws_hi P Q).mul rho).sub ((wl_hi P Q).mul th)).sub w)).fn fun x => by unfold rb; /-> x : Space  ⊢ (rho * gb p x - th * lap p x - WP x * gb p x) * (rho * gb q x - th * lap q x - WP x * gb q x) = rho * (gb p x * (rho * gb q x - th * lap q x - WP x * gb q x)) - th * (rho * (gb q x * lap p x) - th * (lap p x * lap q x) - WP x * (gb q x * lap p x)) - (rho * (WP x * (gb p x * gb q x)) - th * (WP x * (gb p x * lap q x)) - WP x * WP x * (gb p x * gb q x)) -/ ring
end
lemma bl {p} (h : p<nb) : p<nb+nh := by omega
def uu (a : ℕ) := lc nb gb (UU a)
lemma lg_n (c) : Nice (lc nb gb c) := lc_nice (fun p h => gb_n (bl h)) c
lemma uu_e (a) : uu a=lc 12 gb (UU a) := funext fun x => (sum_subset (range_mono f_misc.1) fun p _ h => by rw [UU,if_neg (mt mem_range.2 h),zero_mul]).symm
lemma b12 {p} (h : p<12) : p<nb+nh := bl (h.trans_le f_misc.1)
lemma uu_un {a} (h : a<3) : Un (uu a) := by
  refine ⟨(lg_n _).b,?_⟩
  --> ⊢ ip (uu a) (uu a) = 1
  rw [uu_e,ip,(lc_hi (n:=12) (fun p P q Q => ss_hi (b12 P) (b12 Q)) _ _).e,←div_self (f_un a h).ne']
  --> ⊢ ∑ p ∈ range 12, ∑ q ∈ range 12, UU a p * UU a q * SS p q = UN a / UN a
  nth_rw 1 [UN]; simp only [sum_div]
  --> ⊢ … = ∑ x ∈ range 12, ∑ i ∈ range 12, UR a x * UR a i * SS x i / UN a
  refine req fun p P => req fun q Q => ?_
  --> p : ℕ;  P : p < 12;  q : ℕ;  Q : q < 12  ⊢ UU a p * UU a q * SS p q = UR a p * UR a q * SS p q / UN a
  simp only [UU,if_pos P,if_pos Q]; rw [div_mul_div_comm,mul_self_sqrt (f_un a h).le]; /-> ⊢ UR a p * UR a q / UN a * SS p q = UR a p * UR a q * SS p q / UN a -/ ring
def qf (f g : Space → ℝ) := th*kin f g+rho*ip f g-ip f (fun x => WP x*g x)+∑ a ∈ range 3, cc a*ip f (uu a)*ip g (uu a)
lemma qf_c (f g) : qf f g=qf g f := by
  have : ip f (fun x => WP x*g x)=ip g fun x => WP x*f x := by unfold ip; congr 1; ext x; /-> x : Space  ⊢ f x * (fun x => WP x * g x) x = g x * (fun x => WP x * f x) x -/ ring
  simp only [qf,kin,this,ip_comm f g,ip_comm (d1 _ f),s3]; /-> ⊢ (th * ∑ x, ip (d1 x g) (d1 x f) + rho * ip g f - ip g fun x => WP x * f x) + (cc 0 * ip f (uu 0) * ip g (uu 0) + cc 1 * ip f (uu 1) * ip g (uu 1) + cc 2 * ip f (uu 2) * ip g (uu 2)) = (th * ∑ k, ip (d1 k g) (d1 k f) + rho * ip g f - ip g fun x => WP x * f x) + (cc 0 * ip g (uu 0) * ip f (uu 0) + cc 1 * ip g (uu 1) * ip f (uu 1) + cc 2 * ip g (uu 2) * ip f (uu 2)) -/ ring
lemma qf_lc {n f g} (h : ∀ p<n, Nice (f p)) (N : Nice g) (c) : qf (lc n f c) g=∑ p ∈ range n, c p*qf (f p) g := by
  have b := fun p l => (h p l).b
  --> b : ∀ p < n, BI (f p)
  have u (a) : BI (uu a) := (lg_n _).b
  simp only [qf,kin,lc_d h,s3,fun k => ip_lc (fun p l => (h p l).d k) (N.d k),ip_lc b N.b,ip_lc b (WP_bi.mul N.b),ip_lc b (u _),Fin.sum_univ_three]
  simp only [mul_sum,sum_mul,←sum_add_distrib,←sum_sub_distrib]; exact req fun _ _ => by ring
def RR (i : ℕ) (x : Space) := lc nb rb (CL i) x+lc nb gb (CU i) x
lemma rb_bi (p) (h : p<nb) : BI (rb p) := (((gb_n (bl h)).b.cm _).sub ((lap_bi (bl h)).cm _)).sub (WP_bi.mul (gb_n (bl h)).b)
lemma RR_bi (i) : BI (RR i) := (lc_bi rb_bi _).add (lg_n _).b
lemma lss (c d) : HI (fun x => lc nb gb c x*lc nb gb d x) (∑ p ∈ range nb, ∑ q ∈ range nb, c p*d q*SS p q) := lc_hi (fun p P q Q => ss_hi (bl P) (bl Q)) c d
lemma lh1 (c d) : HI (fun x => lc nb gb c x*lc nb rb d x) (∑ p ∈ range nb, ∑ q ∈ range nb, c p*d q*H1 p q) := lc_hi (fun p P q Q => h1_hi (bl P) (bl Q)) c d
lemma RR_n (i) : ip (RR i) (RR i)=RN i :=
  ((((lc_hi (n:=nb) (fun p P q Q => h2_hi (bl P) (bl Q)) (CL i) (CL i)).add ((lh1 (CU i) (CL i)).mul 2)).add (lss (CU i) (CU i))).fn fun x => by unfold RR; ring).e
lemma RR_q (i) {f} (N : Nice f) : qf (lc nb gb (CL i)) f=ip (RR i) f := by
  have b := fun p (l : p<nb) => gb_n (bl l)
  --> b : ∀ p < nb, Nice (gb p)
  have B := fun p l => (b p l).b
  --> B : ∀ p < nb, BI (gb p)
  have o (a) : ip (lc nb gb (CL i)) (uu a)=OU a i := (ip_comm ..).trans (lss _ _).e
  have r := HI.rs nb fun p l => ((((((B p l).hi N.b).mul rho).sub ((lap_hi (bl l) N).mul th)).sub ((B p l).hi (WP_bi.mul N.b))).mul (CL i p)).add (((B p l).hi N.b).mul (CU i p))
  --> r : HI (fun x => ∑ i_1 ∈ range nb, (CL i i_1 * (rho * (gb i_1 x * f x) - th * (lap i_1 x * f x) - gb i_1 x * (WP x * f x)) + CU i i_1 * (gb i_1 x * f x))) (∑ i_1 ∈ range nb, (CL i i_1 * (rho * ip (gb i_1) f - th * -kin (gb i_1) f - ip (gb i_1) fun x => WP x * f x) + CU i i_1 * ip (gb i_1) f))
  rw [((RR_bi i).hi N.b).eq r fun x => by simp only [RR,lc,←sum_add_distrib,sum_mul,rb]; /-> x : Space  ⊢ ∑ i_1 ∈ range nb, (CL i i_1 * (rho * gb i_1 x - th * lap i_1 x - WP x * gb i_1 x) + CU i i_1 * gb i_1 x) * f x = ∑ i_1 ∈ range nb, (CL i i_1 * (rho * (gb i_1 x * f x) - th * (lap i_1 x * f x) - gb i_1 x * (WP x * f x)) + CU i i_1 * (gb i_1 x * f x)) -/ exact req fun _ _ => by ring]
  --> ⊢ qf (lc nb gb (CL i)) f = ∑ i_1 ∈ range nb, (CL i i_1 * (rho * ip (gb i_1) f - th * -kin (gb i_1) f - ip (gb i_1) fun x => WP x * f x) + CU i i_1 * ip (gb i_1) f)
  simp only [qf,o,ip_comm f]
  --> ⊢ (th * kin (lc nb gb (CL i)) f + rho * ip (lc nb gb (CL i)) f - ip (lc nb gb (CL i)) fun x => WP x * f x) + ∑ x ∈ range 3, cc x * OU x i * ip (uu x) f = …
  simp only [uu,kin,lc_d b,CU,s3,fun k => ip_lc (fun p l => (b p l).d k) (N.d k),ip_lc B N.b,ip_lc B (WP_bi.mul N.b),Fin.sum_univ_three]
  simp only [mul_sum,sum_mul,←sum_add_distrib,←sum_sub_distrib]; exact req fun _ _ => by ring
def ph := lc 12 fun i => lc nb gb (CL i)
lemma ph_n (c) : Nice (ph c) := lc_nice (fun _ _ => lg_n _) c
lemma ph_q (c) {f} (N : Nice f) : qf (ph c) f=∑ i ∈ range 12, c i*ip (RR i) f := by rw [ph,qf_lc (fun _ _ => lg_n _) N]; /-> ⊢ ∑ p ∈ range 12, c p * qf (lc nb gb (CL p)) f = ∑ i ∈ range 12, c i * ip (RR i) f -/ simp only [RR_q _ N]
lemma ph_neg (c) : qf (ph c) (ph c)+∑ i ∈ range 12, c i^2 ≤ 0 := by
  rw [←neg_nonneg]; refine (f_neg c).trans_eq ?_
  --> ⊢ ∑ i ∈ range 12, ∑ j ∈ range 12, c i * (fun i j => -(∑ p ∈ range nb, ∑ q ∈ range nb, CL i p * CL j q * H1 p q + ∑ p ∈ range nb, ∑ q ∈ range nb, CL i p * CU j q * SS p q) - if i = j then 1 else 0) i j * c j = -(qf (ph c) (ph c) + ∑ i ∈ range 12, c i ^ 2)
  rw [ph_q c (ph_n c),←sum_add_distrib,←sum_neg_distrib,sum_comm]; refine req fun j J => ?_
  --> j : ℕ;  J : j < 12  ⊢ ∑ x ∈ range 12, c x * … x j * c j = -(c j * ip (RR j) (ph c) + c j ^ 2)
  have e (i) := ((lh1 (CL i) (CL j)).add (lss (CL i) (CU j))).eq ((lg_n (CL i)).b.hi (RR_bi j)) fun x => (mul_add ..).symm
  --> e : ∀ (i : ℕ), ∑ p ∈ range nb, ∑ q ∈ range nb, CL i p * CL j q * H1 p q + ∑ p ∈ range nb, ∑ q ∈ range nb, CL i p * CU j q * SS p q = ip (lc nb gb (CL i)) (RR j)
  rw [ip_comm,ph,ip_lc (fun _ _ => (lg_n _).b) (RR_bi j)]
  --> ⊢ … = -(c j * ∑ p ∈ range 12, c p * ip (lc nb gb (CL p)) (RR j) + c j ^ 2)
  simp only [e,←sum_mul,mul_sub,sum_sub_distrib]; simp [J]; /-> ⊢ (-∑ x ∈ range 12, c x * ip (lc nb gb (CL x)) (RR j) - c j) * c j = -c j ^ 2 + -(c j * …) -/ ring

end
noncomputable section
open MeasureTheory Numerics Real Function Filter Topology
open Finset hiding max min
set_option maxHeartbeats 1000000
section
variable {n : ℕ} {f : (Fin n → Space) → ℝ}
lemma cc_dec (C : Continuous f) (K : HasCompactSupport f) : Dec f := by
  obtain ⟨D,d⟩ := (cc_bi C K).b.b
  --> D : ℝ;  d : ∀ (x : Fin n → Space), |f x| ≤ D
  obtain ⟨R,r⟩ := K.isBounded.exists_norm_le
  --> R : ℝ;  r : ∀ x ∈ tsupport f, ‖x‖ ≤ R
  have p := (abs_nonneg _).trans (d 0)
  --> p : 0 ≤ D
  let g := (Metric.closedBall (0:Space) R).indicator fun _ => (1:ℝ)
  have G (y) : 0 ≤ g y := Set.indicator_nonneg (by simp) y
  refine ⟨C.measurable,D,g,p,⟨⟨measurable_const.indicator measurableSet_closedBall,1,fun x => ?_⟩,(integrable_indicator_iff measurableSet_closedBall).2 (integrableOn_const measure_closedBall_lt_top.ne)⟩,G,fun x => ?_⟩
  --> x : Space  ⊢ |g x| ≤ 1
  · unfold g Set.indicator; /-> ⊢ |if x ∈ Metric.closedBall 0 R then (fun x => 1) x else 0| ≤ 1 -/ split_ifs <;> simp
  --> x : Fin n → Space  ⊢ |f x| ≤ D * ∏ i, g (x i)
  by_cases h : f x=0
  --> h : f x = 0
  · rw [h,abs_zero]; /-> ⊢ 0 ≤ D * ∏ i, g (x i) -/ exact mul_nonneg p (prod_nonneg fun _ _ => G _)
  --> h : ¬f x = 0
  rw [prod_eq_one (f:=fun i => g (x i)) fun i _ => Set.indicator_of_mem (by simpa using (norm_le_pi_norm x i).trans (r x (subset_tsupport f h))) _,mul_one]; /-> ⊢ |f x| ≤ D -/ exact d x
lemma Test.dec (T : Test f) : Dec f := cc_dec T.s.continuous T.c
lemma Dec.sing (D : Dec f) (i) (c : (Fin n → Space) → Space) (m : Measurable c) (e : ∀ x y, c (update x i y)=c x) : Integrable fun x : Fin n → Space => 1/‖x i-c x‖*f x := by
  obtain ⟨k,ki,km,kp,kl⟩ := _root_.sing 1 (by omega)
  --> k : Space → ℝ;  ki : Integrable k volume;  km : Measurable k;  kp : ∀ (x : Space), 0 ≤ k x
  --> kl : ∀ (x : Space), 1 / ‖x‖ ^ 1 ≤ 1 + k x
  have fi := D.bi.i
  --> fi : Integrable f volume
  obtain ⟨fm,C,g,Cp,G,gp,l⟩ := D
  --> fm : Measurable f;  C : ℝ;  g : Space → ℝ;  Cp : 0 ≤ C;  G : BI g;  gp : ∀ (y : Space), 0 ≤ g y
  --> l : ∀ (x : Fin n → Space), |f x| ≤ C * ∏ i, g (x i)
  obtain ⟨B,b⟩ := G.b.b
  --> B : ℝ;  b : ∀ (x : Space), |g x| ≤ B
  let u := ga 1 0
  have U : BI u := ga_bi one_pos _
  have um := U.b.m
  --> um : Measurable u
  have up (y) : 0<u y := ga_pos ..
  let w (x : Fin n → Space) := u (x i)*∏ j ∈ univ.erase i, g (x j)
  have pp (x : Fin n → Space) : 0 ≤ ∏ j ∈ univ.erase i, g (x j) := prod_nonneg fun _ _ => gp _
  have W : BI w := (Dec.prod (w:=fun j => if j=i then u else g) fun j => by split_ifs <;> assumption).bi.fn fun x => by
    --> x : Fin n → Space  ⊢ w x = ∏ i_1, (if i_1 = i then u else g) (x i_1)
    rw [←mul_prod_erase _ _ (mem_univ i),if_pos rfl]; /-> ⊢ w x = u (x i) * ∏ x_1 ∈ univ.erase i, (if x_1 = i then u else g) (x x_1) -/ exact congrArg _ (prod_congr rfl fun j h => by rw [if_neg (ne_of_mem_erase h)])
  have wm := W.b.m
  --> wm : Measurable w
  have I := (HI.iter (F:=fun z : (Fin n → Space) × Space => w z.1*k (z.2-c z.1)) (by fun_prop) (fun z => mul_nonneg (mul_nonneg (up _).le (pp _)) (kp _)) (fun x => ((HI.of (ki.comp_sub_right (c x))).mul (w x)).cv (fun _ => rfl) (by rw [integral_sub_right_eq_self,mul_comm])) ((HI.of W.i).mul (∫ y, k y))).i
  --> I : Integrable (fun z => w z.1 * k (z.2 - c z.1)) volume
  have J : Integrable fun z : (Fin n → Space) × Space => k (z.2-c z.1)*|f (update z.1 i z.2)| *u (z.1 i) := by
    refine (I.const_mul (C*B)).mono' (Measurable.aestronglyMeasurable (by fun_prop)) (ae_of_all _ fun z => ?_)
    --> z : (Fin n → Space) × Space
    --> ⊢ ‖k (z.2 - c z.1) * |f (update z.1 i z.2)| * u (z.1 i)‖ ≤ C * B * (w z.1 * k (z.2 - c z.1))
    have a := kp (z.2-c z.1)
    --> a : 0 ≤ k (z.2 - c z.1)
    have p := up (z.1 i)
    --> p : 0 < u (z.1 i)
    have q := pp z.1
    --> q : 0 ≤ ∏ j ∈ univ.erase i, g (z.1 j)
    have : |f (update z.1 i z.2)| ≤ C*(B*∏ j ∈ univ.erase i, g (z.1 j)) := (l _).trans (by rw [prod_up]; gcongr; /-> ⊢ g z.2 ≤ B -/ exact (le_abs_self _).trans (b _))
    rw [norm_of_nonneg (by positivity)]; unfold w; /-> ⊢ … ≤ C * B * ((u (z.1 i) * ∏ j ∈ univ.erase i, g (z.1 j)) * k (z.2 - c z.1)) -/ linarith [mul_le_mul_of_nonneg_left this (mul_nonneg a p.le)]
  have K := (swp_hi i J).i
  --> K : Integrable (fun x => ∫ (y : Space), k ((update x i y, x i).2 - c (update x i y, x i).1) * |f (update (update x i y, x i).1 i (update x i y, x i).2)| * u ((update x i y, x i).1 i)) volume
  simp only [e,update_idem,update_eq_self,update_self,integral_const_mul] at K
  --> K : Integrable (fun x => k (x i - c x) * |f x| * ∫ (a : Space), u a) volume
  rw [integrable_mul_const_iff (Ne.isUnit (by rw [(ga_hi one_pos 0).e,vol]; positivity))] at K
  --> K : Integrable (fun x => k (x i - c x) * |f x|) volume
  refine (fi.abs.add K).mono' (Measurable.aestronglyMeasurable (by fun_prop)) (ae_of_all _ fun x => ?_)
  --> x : Fin n → Space  ⊢ ‖1 / ‖x i - c x‖ * f x‖ ≤ ((fun a => |f a|) + fun x => k (x i - c x) * |f x|) x
  simpa [add_mul] using mul_le_mul_of_nonneg_right (kl (x i-c x)) (abs_nonneg (f x))
lemma Dec.pair (D : Dec f) {i j} (h : i≠j) : Integrable fun x : Fin n → Space => 1/‖x i-x j‖*f x := D.sing i (fun x => x j) (by fun_prop) fun _ _ => update_of_ne h.symm ..
lemma sing2 {F : Space × Space → ℝ} (C : Continuous F) (K : HasCompactSupport F) : Integrable fun z : Space × Space => 1/‖z.1-z.2‖*F z :=
  ((volume_preserving_finTwoArrow Space).integrable_comp_emb (MeasurableEquiv.measurableEmbedding _)).1 ((cc_dec (C.comp Homeomorph.finTwoArrow.continuous) (K.comp_homeomorph _)).pair (i:=0) (j:=1) (by decide))
def di (i : Fin n) (k : Fin 3) (f : (Fin n → Space) → ℝ) (x : Fin n → Space) := fderiv ℝ f x (Pi.single i (EuclideanSpace.single k 1))
lemma di_line (D : Differentiable ℝ f) (x i k) : HasDerivAt (fun t : ℝ => f (update x i (x i+t • EuclideanSpace.single k 1))) (di i k f x) 0 := by
  have e (t : ℝ) (v : Space) : update x i (x i+t • v)=x+t • (Pi.single i v : Fin n → Space) := by funext j; /-> j : Fin n  ⊢ update x i (x i + t • v) j = (x + t • Pi.single i v) j -/ by_cases h : j=i <;> simp [h]
  simp only [e]; /-> ⊢ HasDerivAt (fun t => f (x + t • Pi.single i (EuclideanSpace.single k 1))) (di i k f x) 0 -/ exact (D x).hasFDerivAt.hasLineDerivAt _
lemma half (w : Fin n → Fin n → ℝ) (h : ∀ i j, w i j=w j i) : ∑ i, ∑ j, w i j=2*∑ i, ∑ j ∈ Iio i, w i j+∑ i, w i i := by
  have e (i j) : w i j=(if j < i then w i j else 0)+(if i<j then w j i else 0)+if i=j then w i i else 0 := by grind
  rw [sum_congr rfl fun i _ => sum_congr rfl fun j _ => e i j]; simp only [sum_add_distrib]
  rw [sum_comm (f:=fun i j => if i<j then w j i else 0)]; simp only [sum_ite_eq,mem_univ,if_true]; simp only [←sum_filter,filter_gt_eq_Iio]; ring
end
lemma nd_e (A B) : ‖pt (nuc A)-pt (nuc B)‖^2=ND A B := by rw [rq_pt]; /-> ⊢ rq (nuc B) (pt (nuc A)) = ND A B -/ simp [rq,ND,s3,Fin.sum_univ_three,pt]
lemma nu_e : nuclei=(List.range 10).map fun A => (ZZ A,pt (nuc A)) := by simp [nuclei,List.range_succ,ZZ,pt,nuc]; /-> ⊢ 0 = 0.0 -/ try norm_num
lemma cou_e (x : Fin 24 → Space) : coulomb nuclei x=∑ i, (∑ j ∈ Iio i, 1/‖x i-x j‖-∑ A ∈ range 10, ZZ A*(1/‖x i-pt (nuc A)‖)) := by
  simp only [coulomb,nu_e,List.map_map,mul_one_div]; /-> ⊢ ∑ x_1, (∑ j < x_1, 1 / ‖x x_1 - x j‖ - (List.map ((fun n => n.1 / ‖x x_1 - n.2‖) ∘ fun A => (ZZ A, pt (nuc A))) (List.range 10)).sum) = ∑ x_1, (∑ j < x_1, 1 / ‖x x_1 - x j‖ - ∑ x_2 ∈ range 10, ZZ x_2 / ‖x x_1 - pt (nuc x_2)‖) -/ rfl
lemma en_e : nuclearRepulsion nuclei=EN := by
  simp only [EN,←nd_e,sqrt_sq (norm_nonneg _),nu_e]; /-> ⊢ nuclearRepulsion (List.map (fun A => (ZZ A, pt (nuc A))) (List.range 10)) = ∑ x ∈ range 10, ∑ x_1 ∈ range (9 - x), ZZ x * ZZ (x + 1 + x_1) / ‖pt (nuc x) - pt (nuc (x + 1 + x_1))‖ -/ simp [List.range_succ,nuclearRepulsion,sum_range_succ,add_assoc]
section
variable {f : (Fin 24 → Space) → ℝ}
lemma pot_hi (D : Dec f) : HI (fun x => (molecule 24 12 nuclei).potential x*f x^2) (∑ i, (∑ j ∈ Iio i, (∫ x : Fin 24 → Space, 1/‖x i-x j‖*(f x*f x))-∑ A ∈ range 10, ZZ A*∫ x : Fin 24 → Space, 1/‖x i-pt (nuc A)‖*(f x*f x))+EN*ip f f) := by
  have b := D.mul D.bi.b
  --> b : Dec fun x => f x * f x
  refine ((HI.us fun i => (HI.sum (Iio i) fun j h => HI.of (b.pair (mem_Iio.1 h).ne')).sub (HI.rs 10 fun A _ => (HI.of (b.sing i (fun _ => pt (nuc A)) measurable_const fun _ _ => rfl)).mul (ZZ A))).add ((D.bi.hi D.bi).mul EN)).fn fun x => ?_
  --> x : Fin 24 → Space
  --> ⊢ … = ∑ i, (∑ i_1 < i, 1 / ‖x i - x i_1‖ * (f x * f x) - ∑ i_1 ∈ range 10, ZZ i_1 * (1 / ‖x i - pt (nuc i_1)‖ * (f x * f x))) + EN * (f x * f x)
  simp only [molecule,cou_e,en_e,add_mul,sum_mul,sub_mul,sq,mul_assoc]
lemma en_eq (D : Dec f) (h : ∀ i k, BI (di i k f)) : (molecule 24 12 nuclei).energy f=1/2*∑ i, ∑ k, ip (di i k f) (di i k f)+∫ x, (molecule 24 12 nuclei).potential x*f x^2 :=
  ((((HI.us fun i => HI.us fun k => (h i k).hi (h i k)).mul (1/2)).add (HI.of (pot_hi D).i)).fn fun x => by simp only [kinetic,molecule,di,←sum_div,sq]; ring).e
end
lemma four {n g} {v : Space × Space → ℝ} {M : ℕ → ℕ → ℕ → ℕ → ℝ} (h : ∀ p<n, ∀ q<n, ∀ r<n, ∀ s<n, HI (fun z => v z*((g p z.1*g q z.1)*(g r z.2*g s z.2))) (M p q r s)) (a b c d) : HI (fun z => v z*((lc n g a z.1*lc n g b z.1)*(lc n g c z.2*lc n g d z.2))) (∑ p ∈ range n, ∑ q ∈ range n, a p*b q*∑ r ∈ range n, ∑ s ∈ range n, c r*d s*M p q r s) := by
  refine (HI.rs n fun p P => HI.rs n fun q Q => (HI.rs n fun r R => HI.rs n fun s S => (h p P q Q r R s S).mul _).mul _).fn fun z => ?_
  --> z : Space × Space
  --> ⊢ … = ∑ i ∈ range n, ∑ i_1 ∈ range n, a i * b i_1 * ∑ i_2 ∈ range n, ∑ i_3 ∈ range n, c i_2 * d i_3 * (v z * (g i z.1 * g i_1 z.1 * (g i_2 z.2 * g i_3 z.2)))
  unfold lc; rw [sum_mul_sum,sum_mul_sum]; simp only [sum_mul]; simp only [mul_sum]
  --> ⊢ ∑ x ∈ range n, ∑ x_1 ∈ range n, ∑ x_2 ∈ range n, ∑ i ∈ range n, v z * (a x * g x z.1 * (b x_1 * g x_1 z.1) * (c x_2 * g x_2 z.2 * (d i * g i z.2))) = ∑ x ∈ range n, ∑ x_1 ∈ range n, ∑ x_2 ∈ range n, ∑ i ∈ range n, a x * b x_1 * (c x_2 * d i * (v z * (g x z.1 * g x_1 z.1 * (g x_2 z.2 * g i z.2))))
  exact req fun _ _ => req fun _ _ => req fun _ _ => req fun _ _ => by ring
lemma cb_t {u : ℝ} (h : 0<u) (d : ℝ) : IntegrableOn (fun t : ℝ => √(u/(u+t^2))^3*exp (-(u*t^2/(u+t^2))*d)) (Set.Ioi 0) ∧ ∫ t in Set.Ioi (0:ℝ), √(u/(u+t^2))^3*exp (-(u*t^2/(u+t^2))*d)=√u*boys 0 (u*d) := by
  have C : Continuous fun s : ℝ => exp (-(u*d)*s^2) := by fun_prop
  have F (s) := (C.integral_hasStrictDerivAt 0 s).hasDerivAt
  --> F : ∀ (s : ℝ), HasDerivAt (fun u_1 => ∫ (x : ℝ) in 0..u_1, rexp (-(u * d) * x ^ 2)) (rexp (-(u * d) * s ^ 2)) s
  have D (t : ℝ) (_ : t ∈ Set.Ici 0) : HasDerivAt (fun t => √u*∫ s in (0:ℝ)..t/√(u+t^2), exp (-(u*d)*s^2)) (√(u/(u+t^2))^3*exp (-(u*t^2/(u+t^2))*d)) t := by
    have p : 0<u+t^2 := by positivity
    have q := sqrt_pos.2 p
    --> q : 0 < √(u + t ^ 2)
    refine (((F _).comp t ((hasDerivAt_id' t).fun_div (((hasDerivAt_pow 2 t).const_add u).sqrt p.ne') q.ne')).const_mul √u).congr_deriv ?_
    --> ⊢ √u * (rexp (-(u * d) * (t / √(u + t ^ 2)) ^ 2) * ((1 * √(u + t ^ 2) - t * (↑2 * t ^ (2 - 1) / (2 * √(u + t ^ 2)))) / √(u + t ^ 2) ^ 2)) = √(u / (u + t ^ 2)) ^ 3 * …
    rw [show -(u*d)*(t/√(u+t^2))^2= -(u*t^2/(u+t^2))*d by rw [div_pow,sq_sqrt p.le]; ring,sqrt_div h.le]
    --> ⊢ √u * (… * ((1 * √(u + t ^ 2) - t * (↑2 * t ^ (2 - 1) / (2 * √(u + t ^ 2)))) / √(u + t ^ 2) ^ 2)) = (√u / √(u + t ^ 2)) ^ 3 * rexp (-(u * t ^ 2 / (u + t ^ 2)) * d)
    generalize exp _=e
    --> e : ℝ  ⊢ √u * (e * …) = (√u / √(u + t ^ 2)) ^ 3 * e
    have a := sq_sqrt p.le
    --> a : √(u + t ^ 2) ^ 2 = u + t ^ 2
    generalize √(u+t^2)=w at *
    --> w : ℝ;  q : 0 < w;  a : w ^ 2 = u + t ^ 2
    --> ⊢ √u * (e * ((1 * w - t * (↑2 * t ^ (2 - 1) / (2 * w))) / w ^ 2)) = (√u / w) ^ 3 * e
    rw [div_pow,pow_succ √u,sq_sqrt h.le]; norm_num; field_simp; rw [a]; /-> ⊢ e * (u + t ^ 2 - t ^ 2) = e * u -/ ring
  have L : Tendsto (fun t : ℝ => t/√(u+t^2)) atTop (𝓝 1) := by
    have := (((tendsto_const_nhds (x:=u)).div_atTop (tendsto_atTop_add_const_left _ u (tendsto_pow_atTop two_ne_zero))).const_sub 1).sqrt
    --> this : Tendsto (fun x => √(1 - u / (u + x ^ 2))) atTop (𝓝 √(1 - 0))
    rw [sub_zero,sqrt_one] at this
    --> this : Tendsto (fun x => √(1 - u / (u + x ^ 2))) atTop (𝓝 1)
    refine this.congr' ((eventually_ge_atTop 0).mono fun t p => ?_)
    --> t : ℝ;  p : 0 ≤ t  ⊢ √(1 - u / (u + t ^ 2)) = (fun t => t / √(u + t ^ 2)) t
    dsimp only; /-> ⊢ √(1 - u / (u + t ^ 2)) = t / √(u + t ^ 2) -/ rw [one_sub_div (by positivity),add_sub_cancel_left,sqrt_div (sq_nonneg _),sqrt_sq p]
  have M := ((F 1).continuousAt.tendsto.comp L).const_mul √u
  --> M : Tendsto (fun x => √u * ((fun u_1 => ∫ (x : ℝ) in 0..u_1, rexp (-(u * d) * x ^ 2)) ∘ fun t => t / √(u + t ^ 2)) x) atTop (𝓝 (√u * ∫ (x : ℝ) in 0..1, rexp (-(u * d) * x ^ 2)))
  exact ⟨integrableOn_Ioi_deriv_of_nonneg' D (fun _ _ => by positivity) M,(integral_Ioi_of_hasDerivAt_of_nonneg' D (fun _ _ => by positivity) M).trans (by simp [boys])⟩
lemma cb_hi {E} [MeasureSpace E] [SigmaFinite (volume : Measure E)] {g r : E → ℝ} {u d S : ℝ} (h : 0<u) (gm : Measurable g) (rm : Measurable r) (gp : ∀ x, 0 ≤ g x) (rp : ∀ x, 0 ≤ r x) (k : ∀ m : ℝ, 0 ≤ m → HI (fun x => g x*exp (-m*r x^2)) (S*(√(u/(u+m))^3*exp (-(u*m/(u+m))*d)))) : HI (fun x => 1/r x*g x) (S*cb u d) := by
  have K (t : ℝ) := k _ (sq_nonneg t)
  --> K : ∀ (t : ℝ), HI (fun x => g x * rexp (-t ^ 2 * r x ^ 2)) (S * (√(u / (u + t ^ 2)) ^ 3 * rexp (-(u * t ^ 2 / (u + t ^ 2)) * d)))
  have I : Integrable (fun z : ℝ × E => g z.2*exp (-z.1^2*r z.2^2)) ((volume.restrict (Set.Ioi 0)).prod volume) := by
    refine (integrable_prod_iff (Measurable.aestronglyMeasurable (by fun_prop))).2 ⟨ae_of_all _ fun t => (K t).i,?_⟩
    --> ⊢ Integrable (fun x => ∫ (y : E), ‖g (x, y).2 * rexp (-(x, y).1 ^ 2 * r (x, y).2 ^ 2)‖) (volume.restrict (Set.Ioi 0))
    simp only [norm_of_nonneg (mul_nonneg (gp _) (exp_pos _).le),(K _).e]; /-> ⊢ Integrable (fun x => S * (√(u / (u + x ^ 2)) ^ 3 * rexp (-(u * x ^ 2 / (u + x ^ 2)) * d))) (volume.restrict (Set.Ioi 0)) -/ exact (cb_t h d).1.const_mul S
  refine ((HI.mk I.integral_prod_right ((integral_prod_symm _ I).symm.trans (integral_prod _ I))).mul (2/√π)).cv (fun x => ?_) ?_
  --> x : E
  --> ⊢ 1 / r x * g x = 2 / √π * ∫ (x_1 : ℝ) in Set.Ioi 0, g (x_1, x).2 * rexp (-(x_1, x).1 ^ 2 * r (x_1, x).2 ^ 2)
  · have e (t : ℝ) : -t^2*r x^2= -r x^2*t^2 := by ring
    dsimp only; rw [integral_const_mul,funext fun t => congrArg exp (e t),integral_gaussian_Ioi,sqrt_div pi_pos.le,sqrt_sq (rp x)]; /-> ⊢ 1 / r x * g x = 2 / √π * (g x * (√π / r x / 2)) -/ field_simp
  --> ⊢ S * cb u d = 2 / √π * ∫ (x : ℝ) in Set.Ioi 0, ∫ (y : E), g (x, y).2 * rexp (-(x, y).1 ^ 2 * r (x, y).2 ^ 2)
  · simp only [(K _).e]; rw [integral_const_mul,(cb_t h d).2,cb,sqrt_div h.le]; /-> ⊢ S * (2 * (√u / √π) * boys 0 (u * d)) = 2 / √π * (S * (√u * boys 0 (u * d))) -/ ring
lemma c1_hi {a} (h : 0<a) (c d) : HI (fun x => 1/‖x-pt d‖*ga a c x) (vol a*cb a (dq c d)) := by
  refine cb_hi h (ga_ct ..).measurable (by fun_prop) (fun _ => (ga_pos ..).le) (fun _ => norm_nonneg _) fun m p => (gg_hi (a:=a) (b:=m) (by positivity) c d).cv (fun x => by rw [rq_pt]; rfl) ?_
  --> m : ℝ;  p : 0 ≤ m
  --> ⊢ vol a * (√(a / (a + m)) ^ 3 * rexp (-(a * m / (a + m)) * dq c d)) = KK a m (dq c d) * vol (a + m)
  rw [vol,vol,KK,←mul_assoc,←mul_pow,←sqrt_mul (by positivity),div_mul_div_cancel₀ h.ne',mul_comm]
lemma c2_hi {a b} (h : 0<a) (k : 0<b) (c d) : HI (fun z : Space × Space => 1/‖z.1-z.2‖*(ga a c z.1*ga b d z.2)) (vol a*vol b*cb (a*b/(a+b)) (dq c d)) := by
  refine cb_hi (by positivity) (Continuous.measurable (by fun_prop)) (by fun_prop) (fun _ => (mul_pos (ga_pos ..) (ga_pos ..)).le) (fun _ => norm_nonneg _) fun m p => (g2_hi (p:=a) (q:=b) (m:=m) (by positivity) (by unfold De; positivity) c d).cv (fun x => rfl) ?_
  --> m : ℝ;  p : 0 ≤ m
  --> ⊢ vol a * vol b * (√(a * b / (a + b) / (a * b / (a + b) + m)) ^ 3 * rexp (-(a * b / (a + b) * m / (a * b / (a + b) + m)) * dq c d)) = G2 a b m (dq c d)
  rw [vol,vol,G2,De,←mul_assoc,←mul_pow,←mul_pow,←sqrt_mul (by positivity),←sqrt_mul (by positivity)]
  --> ⊢ √(π / a * (π / b) * …) ^ 3 * … = √(π ^ 2 / (a * b + m * (a + b))) ^ 3 * rexp (-(a * b * m / (a * b + m * (a + b))) * dq c d)
  congr 3 <;> field_simp
variable [FF]
lemma Bd.rs {E} [MeasureSpace E] (n) {f : ℕ → E → ℝ} (h : ∀ i<n, Bd (f i)) : Bd fun x => ∑ i ∈ range n, f i x := by
  induction n with
  --> h : ∀ i < 0, Bd (f i)  ⊢ Bd fun x => ∑ i ∈ range 0, f i x
  | zero => exact Bd.const 0
  --> k : (∀ i < n, Bd (f i)) → Bd fun x => ∑ i ∈ range n, f i x;  h : ∀ i < n + 1, Bd (f i)
  --> ⊢ Bd fun x => ∑ i ∈ range (n + 1), f i x
  | succ n k => simp only [sum_range_succ]; /-> ⊢ Bd fun x => ∑ i ∈ range n, f i x + f n x -/ exact (k fun i _ => h i (by omega)).add (h n (by omega))
lemma wk_bd {E} [MeasureSpace E] {t} (h : 0 ≤ t) {r : E → ℝ} (m : Measurable r) : Bd fun x => wk t (r x^2) :=
  Bd.rs _ fun k l => (Bd.const _).mul ((Bd.const _).mul ⟨by fun_prop,1,fun x => by have := (f_ws k l).1; rw [abs_exp,exp_le_one_iff,neg_mul,neg_nonpos]; /-> this : 0 < ws k  ⊢ 0 ≤ π ^ 2 / (ws k + t) * r x ^ 2 -/ positivity⟩)
lemma sp_bd {E} [MeasureSpace E] {A} (h : A<10) {r : E → ℝ} (m : Measurable r) : Bd fun x => sp A (r x^2) := Bd.rs _ fun j l => (Bd.const _).mul (wk_bd (f_ts A h j l).le m)

lemma cf_cb {u d : ℝ} (h : 0<u) : Numerics.cf u d=cb u d := by
  unfold Numerics.cf; split_ifs with k; /-> k : u * d < 123e-20  ⊢ cb u d = cb u d -/ rfl
  --> k : ¬u * d < 123e-20  ⊢ erf √(u * d) / √d = cb u d
  have p : 0<u*d := lt_of_lt_of_le (by norm_num) (not_lt.1 k)
  have D : 0<d := (mul_pos_iff_of_pos_left h).1 p
  have e := intervalIntegral.integral_comp_mul_left (a:=0) (b:=1) (fun t : ℝ => Real.exp (-t^2)) (sqrt_pos.2 p).ne'
  --> e : ∫ (x : ℝ) in 0..1, rexp (-(√(u * d) * x) ^ 2) = (√(u * d))⁻¹ • ∫ (x : ℝ) in √(u * d) * 0..√(u * d) * 1, rexp (-x ^ 2)
  simp only [mul_pow,sq_sqrt p.le,mul_zero,mul_one,smul_eq_mul] at e
  --> e : ∫ (x : ℝ) in 0..1, rexp (-(u * d * x ^ 2)) = (√(u * d))⁻¹ * ∫ (x : ℝ) in 0..√(u * d), rexp (-x ^ 2)
  simp only [cb,boys,Numerics.erf,mul_zero,pow_zero,one_mul,neg_mul]
  rw [e,sqrt_div h.le,sqrt_mul h.le]
  have := sqrt_pos.2 h
  --> this : 0 < √u
  field_simp

end
noncomputable section
open MeasureTheory Numerics Real Function Filter Topology
open Finset hiding max min
set_option maxHeartbeats 1000000
variable [FF]
lemma lehm {f} (N : Nice f) : 0 ≤ qf f f+∑ i ∈ range 12, ip (RR i) f^2 := by
  let z (i : ℕ) := lc nA bx fun b => bw b*zz b i
  have B (b) (h : b<nA) : BI (bx b) := bx_bi (act h)
  have Z (i) : BI (z i) := lc_bi B _
  have I {g} (G : Nice g) (h : ∀ i : Fin 12, ip g (z i)=0) : 0 ≤ qf g g := by
    have a := index G fun i l => by
      --> i : ℕ;  l : i < 12  ⊢ ∑ b ∈ range nA, bw b * ip (bx b) g * zz b i = 0
      rw [←h ⟨i,l⟩,ip_comm g,ip_lc B G.b]; /-> ⊢ ∑ b ∈ range nA, bw b * ip (bx b) g * zz b i = ∑ p ∈ range nA, bw p * zz p ↑⟨i, l⟩ * ip (bx p) g -/ exact req fun _ _ => by ring
    --> a : (ip WP fun x => g x * g x) ≤ th * kin g g + rho * ip g g
    have e : ip g (fun x => WP x*g x)=ip WP fun x => g x*g x := by unfold ip; congr 1; ext x; /-> x : Space  ⊢ g x * (fun x => WP x * g x) x = WP x * (fun x => g x * g x) x -/ ring
    refine add_nonneg (by rw [e]; exact sub_nonneg.2 a) (sum_nonneg fun a h => ?_)
    --> a : ℕ;  h : a ∈ range 3  ⊢ 0 ≤ cc a * ip g (uu a) * ip g (uu a)
    rw [mul_assoc]; /-> ⊢ 0 ≤ cc a * (ip g (uu a) * ip g (uu a)) -/ exact mul_nonneg (f_cc a (mem_range.1 h)).le (mul_self_nonneg _)
  let M := Matrix.mulVecLin (Matrix.of fun i j : Fin 12 => ip (lc nb gb (CL j)) (z i))
  let ex (c : Fin 12 → ℝ) (i : ℕ) := if h : i<12 then c ⟨i,h⟩ else 0
  have xe (c) (i : Fin 12) : ex c i=c i := dif_pos i.2
  have e (c) (i : Fin 12) : ip (ph (ex c)) (z i)=M c i := by
    rw [ph,ip_lc (fun _ _ => (lg_n _).b) (Z i),Finset.sum_range]; simp only [xe,mul_comm (c _)]; /-> ⊢ ∑ x, ip (lc nb gb (CL ↑x)) (z ↑i) * c x = M c i -/ rfl
  have inj : Injective M := (injective_iff_map_eq_zero M).2 fun c h => by
    --> c : Fin 12 → ℝ;  h : M c = 0  ⊢ c = 0
    have a := I (ph_n (ex c)) fun i => by rw [e,h]; /-> i : Fin 12  ⊢ 0 i = 0 -/ rfl
    --> a : 0 ≤ qf (ph (ex c)) (ph (ex c))
    have b := ph_neg (ex c)
    --> b : qf (ph (ex c)) (ph (ex c)) + ∑ i ∈ range 12, ex c i ^ 2 ≤ 0
    simp only [Finset.sum_range,xe] at b
    --> b : qf (ph (ex c)) (ph (ex c)) + ∑ x, c x ^ 2 ≤ 0
    ext i
    --> i : Fin 12  ⊢ c i = 0 i
    have := single_le_sum (f:=fun i => c i^2) (fun _ _ => sq_nonneg _) (mem_univ i)
    --> this : c i ^ 2 ≤ ∑ x, c x ^ 2
    exact sq_eq_zero_iff.1 (le_antisymm (by linarith) (sq_nonneg _))
  obtain ⟨c,h⟩ := LinearMap.surjective_of_injective inj fun i => -ip f (z i)
  --> c : Fin 12 → ℝ;  h : M c = fun i => -ip f (z ↑i)
  let F (p : ℕ) := if p=0 then f else ph (ex c)
  have n (p) : Nice (F p) := by unfold F; split_ifs; /-> h✝ : p = 0  ⊢ Nice f -/ exacts [N,ph_n _]
  have G := lc_nice (n:=2) (fun p _ => n p) fun _ => 1
  --> G : Nice (lc 2 F fun x => 1)
  have a := I G fun i => by rw [ip_lc (fun p _ => (n p).b) (Z i)]; /-> i : Fin 12  ⊢ ∑ p ∈ range 2, 1 * ip (F p) (z ↑i) = 0 -/ simp [sum_range_succ,F,e,h]
  --> a : 0 ≤ qf (lc 2 F fun x => 1) (lc 2 F fun x => 1)
  rw [qf_lc (fun p _ => n p) G] at a
  --> a : 0 ≤ ∑ p ∈ range 2, 1 * qf (F p) (lc 2 F fun x => 1)
  simp only [qf_c _ (lc 2 _ _),qf_lc (fun p _ => n p) (n _)] at a
  --> a : 0 ≤ ∑ x ∈ range 2, 1 * ∑ p ∈ range 2, 1 * qf (F p) (F x)
  simp [sum_range_succ,F] at a
  --> a : 0 ≤ qf f f + qf (ph (ex c)) f + (qf f (ph (ex c)) + qf (ph (ex c)) (ph (ex c)))
  rw [qf_c f (ph _),ph_q _ N] at a
  --> a : 0 ≤ qf f f + ∑ i ∈ range 12, ex c i * ip (RR i) f + (∑ i ∈ range 12, ex c i * ip (RR i) f + qf (ph (ex c)) (ph (ex c)))
  have b := rle (n:=12) fun i _ => two_mul_le_add_sq (ex c i) (ip (RR i) f)
  --> b : ∑ i ∈ range 12, 2 * ex c i * ip (RR i) f ≤ ∑ i ∈ range 12, (ex c i ^ 2 + ip (RR i) f ^ 2)
  simp only [sum_add_distrib,mul_assoc,←mul_sum] at b
  --> b : 2 * ∑ i ∈ range 12, ex c i * ip (RR i) f ≤ ∑ x ∈ range 12, ex c x ^ 2 + ∑ x ∈ range 12, ip (RR x) f ^ 2
  linarith [ph_neg (ex c)]
lemma one {f : Space → ℝ} (T : Test f) : ∃ v, HI (fun x => VE x*(f x*f x)) v ∧ 0 ≤ 1/2*kin f f+v+(rho+∑ A ∈ range 10, Wc A)*ip f f+∑ a ∈ range 3, cc a*ip (uu a) f^2+∑ i ∈ range 12, ip (RR i) f^2 := by
  have b := T.bi.mul T.bi
  --> b : BI fun x => f x * f x
  have v : HI (fun x => VE x*(f x*f x)) _ := HI.of ((HI.rs 10 fun A h => (HI.of ((sp_bd h (r:=fun x : Space => ‖x-pt (nuc A)‖) (by fun_prop)).int b.i)).sub ((HI.of (b.sing 1 (by omega) (pt (nuc A)))).mul (ZZ A))).fn fun x => by rw [VE,sum_mul]; exact req fun _ _ => by ring).i
  --> v : HI (fun x => VE x * (f x * f x)) (∫ (x : Space), VE x * (f x * f x))
  refine ⟨_,v,?_⟩
  --> ⊢ 0 ≤ (1 / 2 * kin f f + ∫ (x : Space), VE x * (f x * f x)) + … + … + ∑ i ∈ range 12, ip (RR i) f ^ 2
  have l := ((((T.bi.hi (WP_bi.mul T.bi)).mul (-1)).sub ((T.bi.hi T.bi).mul (∑ A ∈ range 10, Wc A))).sub (HI.rs 10 fun A _ => (HI.of (b.sing 2 (by omega) (pt (nuc A)))).mul (eta A/8))).le v fun x => by
    --> x : Space
    --> ⊢ -1 * (f x * (WP x * f x)) - (∑ A ∈ range 10, Wc A) * (f x * f x) - ∑ i ∈ range 10, eta i / 8 * (1 / ‖x - pt (nuc i)‖ ^ 2 * (f x * f x)) ≤ VE x * (f x * f x)
    refine le_of_eq_of_le ?_ (mul_le_mul_of_nonneg_right (VE_ge x) (mul_self_nonneg (f x)))
    --> ⊢ … = (-WP x - ∑ A ∈ range 10, Wc A - ∑ A ∈ range 10, eta A / 8 * (1 / ‖x - pt (nuc A)‖ ^ 2)) * (f x * f x)
    simp only [←mul_assoc,←sum_mul]; /-> ⊢ -1 * f x * WP x * f x - (∑ A ∈ range 10, Wc A) * f x * f x - (∑ i ∈ range 10, eta i / 8 * (1 / ‖x - pt (nuc i)‖ ^ 2)) * f x * f x = … * f x * f x -/ ring
  --> l : (-1 * ip f fun x => WP x * f x) - (∑ A ∈ range 10, Wc A) * ip f f - ∑ i ∈ range 10, eta i / 8 * ∫ (x : Space), 1 / ‖x - pt (nuc i)‖ ^ 2 * (f x * f x) ≤ ∫ (x : Space), VE x * (f x * f x)
  have h := rle (n:=10) fun A h => mul_le_mul_of_nonneg_left (hardy T (nuc A)) (show 0 ≤ eta A/8 by linarith [f_eta A h])
  --> h : ∑ i ∈ range 10, eta i / 8 * ∫ (x : Space), 1 / ‖x - pt (nuc i)‖ ^ 2 * (f x * f x) ≤ ∑ i ∈ range 10, eta i / 8 * (4 * kin f f)
  rw [←sum_mul,←sum_div] at h
  --> h : … ≤ (∑ i ∈ range 10, eta i) / 8 * (4 * kin f f)
  have q := lehm T.nice
  --> q : 0 ≤ qf f f + ∑ i ∈ range 12, ip (RR i) f ^ 2
  simp only [qf,th,ip_comm f (uu _),mul_assoc,←sq] at q
  --> q : 0 ≤ ((1 - ∑ A ∈ range 10, eta A) / 2 * kin f f + rho * ip f f - ip f fun x => WP x * f x) + ∑ x ∈ range 3, cc x * ip (uu x) f ^ 2 + ∑ i ∈ range 12, ip (RR i) f ^ 2
  linarith
lemma mm_hi (a b) : HI (fun z : Space × Space => mf ‖z.1-z.2‖*((uu a z.1*uu b z.1)*(uu a z.2*uu b z.2))) (MM a b) := by
  simp only [uu_e]
  --> ⊢ HI (fun z => mf ‖z.1 - z.2‖ * (lc 12 gb (UU a) z.1 * lc 12 gb (UU b) z.1 * (lc 12 gb (UU a) z.2 * lc 12 gb (UU b) z.2))) (MM a b)
  refine four (fun p P q Q r R s S => ?_) _ _ _ _
  --> p : ℕ;  P : p < 12;  q : ℕ;  Q : q < 12;  r : ℕ;  R : r < 12;  s : ℕ;  S : s < 12
  --> ⊢ HI (fun z => mf ‖z.1 - z.2‖ * (gb p z.1 * gb q z.1 * (gb r z.2 * gb s z.2))) (PK p q * PK r s * ∑ l ∈ range 9, mb l * G2 (PA p q) (PA r s) (ma l - 3.5) (PD p q r s))
  have g (p q) (P : p<12) (Q : q<12) : 7<PA p q := by unfold PA; /-> ⊢ 7 < ba p + ba q -/ linarith [f_tight p P,f_tight q Q]
  have x := g p q P Q
  --> x : 7 < PA p q
  have y := g r s R S
  --> y : 7 < PA r s
  refine ((HI.rs 9 fun l L => (g2_hi (p:=PA p q) (q:=PA r s) (m:=ma l-3.5) (by linarith [f_ma l L]) (by unfold De; nlinarith [f_ma l L]) (PC p q) (PC r s)).mul (mb l)).mul (PK p q*PK r s)).fn fun z => ?_
  --> z : Space × Space
  --> ⊢ … = PK p q * PK r s * ∑ i ∈ range 9, mb i * (ga (PA p q) (PC p q) z.1 * ga (PA r s) (PC r s) z.2 * rexp (-(ma i - 3.5) * ‖z.1 - z.2‖ ^ 2))
  rw [gb_m (b12 P) (b12 Q),gb_m (b12 R) (b12 S),mf,sum_mul,mul_sum]; /-> ⊢ ∑ i ∈ range 9, mb i * … * (PK p q * ga (PA p q) (PC p q) z.1 * (PK r s * ga (PA r s) (PC r s) z.2)) = ∑ i ∈ range 9, PK p q * PK r s * (mb i * (ga (PA p q) (PC p q) z.1 * ga (PA r s) (PC r s) z.2 * rexp (-(ma i - 3.5) * ‖z.1 - z.2‖ ^ 2))) -/ exact req fun _ _ => by ring
def rem (r : ℝ) := 1/r+tau-wk 0 (r^2)
lemma two {F : Space × Space → ℝ} (B : BI F) {v} (V : HI (fun z => rem ‖z.1-z.2‖*(F z*F z)) v) : ∑ a ∈ range 3, cc a*ip F (fun z => uu a z.1*uu a z.2)^2 ≤ v := by
  let o (a) := ip F fun z => uu a z.1*uu a z.2
  let t (a) := cc a*o a
  have O (a) (h : a<3) : HI (fun z => F z*(uu a z.1*uu a z.2)) (o a) := HI.of (B.b.int ((uu_un h).b.i.mul_prod (uu_un h).b.i))
  have J := ((HI.rs 3 fun a h => (O a h).mul (t a)).mul 2).sub (HI.rs 3 fun a _ => HI.rs 3 fun b _ => (mm_hi a b).mul (t a*t b))
  --> J : HI (fun x => 2 * ∑ i ∈ range 3, t i * (F x * (uu i x.1 * uu i x.2)) - ∑ i ∈ range 3, ∑ i_1 ∈ range 3, t i * t i_1 * (mf ‖x.1 - x.2‖ * (uu i x.1 * uu i_1 x.1 * (uu i x.2 * uu i_1 x.2)))) (2 * ∑ i ∈ range 3, t i * o i - ∑ i ∈ range 3, ∑ i_1 ∈ range 3, t i * t i_1 * MM i i_1)
  have ne : ∀ᵐ z : Space × Space, z.1≠z.2 := (Measure.ae_prod_iff_ae_ae (measurableSet_eq_fun measurable_fst measurable_snd).compl).2 (ae_of_all _ fun x => by simp [ae_iff])
  have l := integral_mono_ae J.i V.i (ne.mono fun z h => by
    --> z : Space × Space;  h : z.1 ≠ z.2
    --> ⊢ (fun x => 2 * ∑ i ∈ range 3, t i * (F x * (uu i x.1 * uu i x.2)) - ∑ i ∈ range 3, ∑ i_1 ∈ range 3, t i * t i_1 * (mf ‖x.1 - x.2‖ * (uu i x.1 * uu i_1 x.1 * (uu i x.2 * uu i_1 x.2)))) z ≤ (fun z => rem ‖z.1 - z.2‖ * (F z * F z)) z
    obtain ⟨p,l⟩ := c_pair (norm_pos_iff.2 (sub_ne_zero.2 h))
    --> p : 0 < mf ‖z.1 - z.2‖;  l : 1 / mf ‖z.1 - z.2‖ ≤ 1 / ‖z.1 - z.2‖ + tau - wk 0 (‖z.1 - z.2‖ ^ 2)
    refine le_trans ?_ (mul_le_mul_of_nonneg_right l (mul_self_nonneg _))
    --> ⊢ … ≤ 1 / mf ‖z.1 - z.2‖ * (F z * F z)
    have k (m a b : ℝ) (p : 0 < m) : 2*a*b-m*b^2 ≤ 1/m*(a*a) := by rw [one_div,le_inv_mul_iff₀ p]; /-> ⊢ m * (2 * a * b - m * b ^ 2) ≤ a * a -/ nlinarith [sq_nonneg (a-m*b)]
    refine le_of_eq_of_le ?_ (k _ (F z) (∑ a ∈ range 3, t a*(uu a z.1*uu a z.2)) p)
    --> ⊢ … = 2 * F z * ∑ a ∈ range 3, t a * (uu a z.1 * uu a z.2) - mf ‖z.1 - z.2‖ * (∑ a ∈ range 3, t a * (uu a z.1 * uu a z.2)) ^ 2
    simp only [s3]; ring)
  --> l : ∫ (x : Space × Space), 2 * ∑ i ∈ range 3, t i * (F x * (uu i x.1 * uu i x.2)) - ∑ i ∈ range 3, ∑ i_1 ∈ range 3, t i * t i_1 * (mf ‖x.1 - x.2‖ * (uu i x.1 * uu i_1 x.1 * (uu i x.2 * uu i_1 x.2))) ≤ ∫ (x : Space × Space), rem ‖x.1 - x.2‖ * (F x * F x)
  rw [J.e,V.e] at l
  --> l : 2 * ∑ i ∈ range 3, t i * o i - ∑ i ∈ range 3, ∑ i_1 ∈ range 3, t i * t i_1 * MM i i_1 ≤ v
  have c := f_core t
  have k (a) (h : a<3) : t a*(1/cc a)*t a=t a*o a := by have := f_cc a h; unfold t; /-> this : 0 < cc a  ⊢ cc a * o a * (1 / cc a) * (cc a * o a) = cc a * o a * o a -/ field_simp
  have e (a) : cc a*o a^2=t a*o a := by unfold t; /-> ⊢ cc a * o a ^ 2 = cc a * o a * o a -/ ring
  show ∑ a ∈ range 3, cc a*o a^2 ≤ v
  simp only [s3,e] at c l ⊢; norm_num at c k
  --> l : 2 * (t 0 * o 0 + t 1 * o 1 + t 2 * o 2) - (t 0 * t 0 * MM 0 0 + t 0 * t 1 * MM 0 1 + t 0 * t 2 * MM 0 2 + (t 1 * t 0 * MM 1 0 + t 1 * t 1 * MM 1 1 + t 1 * t 2 * MM 1 2) + (t 2 * t 0 * MM 2 0 + t 2 * t 1 * MM 2 1 + t 2 * t 2 * MM 2 2)) ≤ v
  --> c : 0 ≤ t 0 * ((cc 0)⁻¹ - MM 0 0) * t 0 + -(t 0 * MM 0 1 * t 1) + -(t 0 * MM 0 2 * t 2) + (-(t 1 * MM 1 0 * t 0) + t 1 * ((cc 1)⁻¹ - MM 1 1) * t 1 + -(t 1 * MM 1 2 * t 2)) + (-(t 2 * MM 2 0 * t 0) + -(t 2 * MM 2 1 * t 1) + t 2 * ((cc 2)⁻¹ - MM 2 2) * t 2)
  --> k : ∀ a < 3, t a * (cc a)⁻¹ * t a = t a * o a  ⊢ t 0 * o 0 + t 1 * o 1 + t 2 * o 2 ≤ v
  linarith [k 0 (by omega),k 1 (by omega),k 2 (by omega)]
variable {f : (Fin 24 → Space) → ℝ}
lemma Test.sl (T : Test f) (x i) : Test fun y => f (update x i y) := ⟨T.s.comp (contDiff_update _ x i),T.c.comp_isClosedEmbedding (isClosedEmbedding_update x i)⟩
lemma sl_d (T : Test f) (x i k y) : d1 k (fun y => f (update x i y)) y=di i k f (update x i y) := by
  refine d1_line ((T.sl x i).nice.df y) ?_
  --> ⊢ HasDerivAt (fun t => f (update x i (y + t • EuclideanSpace.single k 1))) (di i k f (update x i y)) 0
  simpa only [update_self,update_idem] using di_line (T.s.differentiable (by simp)) (update x i y) i k
def eV (f : (Fin 24 → Space) → ℝ) (i) := ∫ x, VE (x i)*(f x*f x)
def eR (f : (Fin 24 → Space) → ℝ) (i j) := ∫ x : Fin 24 → Space, rem ‖x i-x j‖*(f x*f x)
lemma eV_hi (T : Test f) (i) : HI (fun x : Fin 24 → Space => VE (x i)*(f x*f x)) (eV f i) := by
  have b := T.dec.mul T.bi.b
  --> b : Dec fun x => f x * f x
  exact HI.of ((HI.rs 10 fun A h => (HI.of ((sp_bd h (r:=fun x : Fin 24 → Space => ‖x i-pt (nuc A)‖) (by fun_prop)).int b.bi.i)).sub ((HI.of (b.sing i (fun _ => pt (nuc A)) measurable_const fun _ _ => rfl)).mul (ZZ A))).fn fun x => by rw [VE,sum_mul]; exact req fun _ _ => by ring).i
lemma rem_i {E} [MeasureSpace E] {r g : E → ℝ} (m : Measurable r) (b : Integrable g) (h : Integrable fun x => 1/r x*g x) : Integrable fun x => rem (r x)*g x :=
  ((((HI.of h).add ((HI.of b).mul tau)).sub (HI.of ((wk_bd le_rfl m).int b))).fn fun x => by unfold rem; ring).i
lemma eR_hi (T : Test f) {i j} (h : i≠j) : HI (fun x : Fin 24 → Space => rem ‖x i-x j‖*(f x*f x)) (eR f i j) :=
  HI.of (rem_i (by fun_prop) (T.bi.mul T.bi).i ((T.dec.mul T.bi.b).pair h))
lemma one_n (T : Test f) (i) : 0 ≤ 1/2*∑ k, ip (di i k f) (di i k f)+eV f i+(rho+∑ A ∈ range 10, Wc A)*ip f f+∑ a ∈ range 3, cc a*ip f (Pr (uu a) i f)+∑ a ∈ range 12, ip f (Pr (RR a) i f) := by
  have D (k) : BI (di i k f) := T.di _
  refine slice1 (uu_un (a:=0) (by omega)) i ((((((HI.us fun k => (D k).hi (D k)).mul _).add (eV_hi T i)).add ((T.bi.hi T.bi).mul _)).add (HI.rs 3 fun a h => (T.bi.hi (T.dec.pr (uu_un h).b i).bi).mul _)).add (HI.rs 12 fun a _ => T.bi.hi (T.dec.pr (RR_bi a) i).bi)) fun x => ?_
  --> x : Fin 24 → Space
  --> ⊢ 0 ≤ ∫ (y : Space), 1 / 2 * ∑ i_1, di i i_1 f (update x i y) * di i i_1 f (update x i y) + VE (update x i y i) * (f (update x i y) * f (update x i y)) + (rho + ∑ A ∈ range 10, Wc A) * (f (update x i y) * f (update x i y)) + ∑ i_1 ∈ range 3, cc i_1 * (f (update x i y) * Pr (uu i_1) i f (update x i y)) + ∑ i_1 ∈ range 12, f (update x i y) * Pr (RR i_1) i f (update x i y)
  have S := T.sl x i
  --> S : Test fun y => f (update x i y)
  obtain ⟨v,V,l⟩ := one S
  --> v : ℝ;  V : HI (fun x_1 => VE x_1 * (f (update x i x_1) * f (update x i x_1))) v
  --> l : 0 ≤ ((1 / 2 * kin (fun y => f (update x i y)) fun y => f (update x i y)) + v + (rho + ∑ A ∈ range 10, Wc A) * ip (fun y => f (update x i y)) fun y => f (update x i y)) + ∑ a ∈ range 3, cc a * (ip (uu a) fun y => f (update x i y)) ^ 2 + ∑ i_1 ∈ range 12, (ip (RR i_1) fun y => f (update x i y)) ^ 2
  have := ((((((HI.us fun k => (S.nice.d k).hi (S.nice.d k)).mul (1/2)).add V).add ((S.bi.hi S.bi).mul (rho+∑ A ∈ range 10, Wc A))).add (HI.rs 3 fun a h => (pr_sl T.dec (uu_un h).b x i).mul (cc a))).add (HI.rs 12 fun a _ => pr_sl T.dec (RR_bi a) x i)).e
  simp only [sl_d T,update_self] at this ⊢
  --> ⊢ 0 ≤ ∫ (y : Space), … + VE y * … + … + … + …
  exact l.trans_eq this.symm
lemma two_n (T : Test f) {i j} (h : i≠j) (s : ℝ) (hs : s ≤ 1) : s*∑ a ∈ range 3, cc a*ip f (Pr (uu a) i (Pr (uu a) j f)) ≤ eR f i j := by
  refine sub_nonneg.1 (slice2 (uu_un (a:=0) (by omega)) h ((eR_hi T h).sub ((HI.rs 3 fun a h => (T.bi.hi ((T.dec.pr (uu_un h).b j).pr (uu_un h).b i).bi).mul _).mul s)) fun x => ?_)
  --> x : Fin 24 → Space
  --> ⊢ ∃ b, HI (fun z => rem ‖update (update x i z.1) j z.2 i - update (update x i z.1) j z.2 j‖ * (f (update (update x i z.1) j z.2) * f (update (update x i z.1) j z.2)) - s * ∑ i_1 ∈ range 3, cc i_1 * (f (update (update x i z.1) j z.2) * Pr (uu i_1) i (Pr (uu i_1) j f) (update (update x i z.1) j z.2))) b ∧ 0 ≤ b
  let F (z : Space × Space) := f (update (update x i z.1) j z.2)
  have C : Continuous F := T.s.continuous.comp (by fun_prop)
  have K : HasCompactSupport F := HasCompactSupport.intro (T.c.image (f:=fun x => (x i,x j)) (by fun_prop)) fun z n => by
    --> z : Space × Space;  n : z ∉ (fun x => (x i, x j)) '' tsupport f  ⊢ F z = 0
    by_contra k; /-> k : ¬F z = 0  ⊢ False -/ exact n ⟨_,subset_tsupport f k,by simp [h]⟩
  have B := cc_bi C K
  --> B : BI F
  have V := HI.of (rem_i (by fun_prop) (B.mul B).i (sing2 (C.mul C) K.mul_left))
  --> V : HI (fun x => rem ‖x.1 - x.2‖ * (F x * F x)) (∫ (x : Space × Space), rem ‖x.1 - x.2‖ * (F x * F x))
  have O (a) (h : a<3) : HI _ (ip F fun z => uu a z.1*uu a z.2) := HI.of (B.b.int ((uu_un h).b.i.mul_prod (uu_un h).b.i))
  --> O : ∀ a < 3, HI (fun x => F x * (fun z => uu a z.1 * uu a z.2) x) (ip F fun z => uu a z.1 * uu a z.2)
  refine ⟨_,(V.sub ((HI.rs 3 fun a h => ((O a h).mul (ip F fun z => uu a z.1*uu a z.2)).mul (cc a)).mul s)).fn fun z => ?_,?_⟩
  --> z : Space × Space
  --> ⊢ … = rem ‖z.1 - z.2‖ * (F z * F z) - s * ∑ i ∈ range 3, cc i * ((ip F fun z => uu i z.1 * uu i z.2) * (F z * (fun z => uu i z.1 * uu i z.2) z))
  · have e (y w : Space) : update (update (update (update x i z.1) j z.2) i y) j w=update (update x i y) j w := by rw [update_comm h.symm,update_idem,update_idem]
    have u (a) : BI (uu a) := (lg_n _).b
    simp only [pr_two T.dec (u _) h,e,update_self,update_of_ne h,s3,ip,F]; ring
  --> ⊢ 0 ≤ (∫ (x : Space × Space), rem ‖x.1 - x.2‖ * (F x * F x)) - s * ∑ i ∈ range 3, cc i * ((ip F fun z => uu i z.1 * uu i z.2) * ip F fun z => uu i z.1 * uu i z.2)
  · simp only [←sq (ip _ _)]
    --> ⊢ 0 ≤ … - s * ∑ x ∈ range 3, cc x * (ip F fun z => uu x z.1 * uu x z.2) ^ 2
    exact sub_nonneg.2 ((mul_le_of_le_one_left (sum_nonneg fun a h => mul_nonneg (f_cc a (mem_range.1 h)).le (sq_nonneg _)) hs).trans (two B V))
lemma pauli3 {u : Space → ℝ} (B : BI u) (D : Dec f) {s} (p : Anti s f) : ∑ i ∈ s, ip f (Pr u i f) ≤ ip u u*ip f f := by
  rcases (ip_nn u).eq_or_lt with h|h
  --> h : 0 = ip u u
  · have z := (integral_eq_zero_iff_of_nonneg (fun x => mul_self_nonneg (u x)) (B.mul B).i).1 h.symm
    --> z : (fun x => u x * u x) =ᵐ[volume] 0
    have e (g) : ip u g=0 := integral_eq_zero_of_ae (z.mono fun x h => by simp at h; /-> g : Space → ℝ;  x : Space;  h : u x = 0  ⊢ (fun x => u x * g x) x = 0 x -/ simp [h])
    unfold Pr; simp only [e]; /-> ⊢ (∑ x ∈ s, ip f fun x_1 => u (x_1 x) * 0) ≤ 0 * ip f f -/ simp [ip]
  --> h : 0 < ip u u
  let c := (√(ip u u))⁻¹
  have C : c*c=(ip u u)⁻¹ := by rw [←mul_inv,mul_self_sqrt h.le]
  have := pauli1 ⟨B.cm c,(((B.hi B).mul (c*c)).cv (fun x => by ring) (by rw [C,inv_mul_cancel₀ h.ne'])).e⟩ D p
  --> this : ∑ i ∈ s, ip f (Pr (fun x => c * u x) i f) ≤ ip f f
  rw [←inv_mul_le_iff₀ h,←C,mul_sum]; refine le_of_eq_of_le (sum_congr rfl fun i _ => ?_) this
  --> i : Fin 24;  x✝ : i ∈ s  ⊢ c * c * ip f (Pr u i f) = ip f (Pr (fun x => c * u x) i f)
  rw [ip,←integral_const_mul]; refine congrArg (integral _) (funext fun x => ?_)
  --> x : Fin 24 → Space  ⊢ c * c * (f x * Pr u i f x) = f x * Pr (fun x => c * u x) i f x
  simp only [Pr,ip,mul_assoc,integral_const_mul]; /-> ⊢ c * (c * (f x * (u (x i) * ∫ (x_1 : Space), u x_1 * f (update x i x_1)))) = f x * (c * (u (x i) * (c * ∫ (a : Space), u a * f (update x i a)))) -/ ring
lemma ons (x : Fin 24 → Space) : ∑ i, VE (x i)+∑ i, ∑ j ∈ Iio i, rem ‖x j-x i‖-(DS/2+12*wk 0 0+276*tau) ≤ coulomb nuclei x := by
  have h := wk_pd (univ : Finset (Fin 24 ⊕ Fin 10 × Fin 4)) (Sum.elim (fun _ => -1) fun a => qq a.1 a.2) (Sum.elim (fun _ => 0) fun a => ts a.1 a.2) (Sum.elim x fun a => pt (nuc a.1)) (by rintro (i|a) <;> intros; /-> i : Fin 24;  a✝ : Sum.inl i ∈ univ  ⊢ 0 ≤ Sum.elim (fun x => 0) (fun a => ts ↑a.1 ↑a.2) (Sum.inl i) -/ exacts [le_rfl,(f_ts _ a.1.2 _ a.2.2).le])
  --> h : 0 ≤ ∑ i, ∑ j, Sum.elim (fun x => -1) (fun a => qq ↑a.1 ↑a.2) i * Sum.elim (fun x => -1) (fun a => qq ↑a.1 ↑a.2) j * wk (Sum.elim (fun x => 0) (fun a => ts ↑a.1 ↑a.2) i + Sum.elim (fun x => 0) (fun a => ts ↑a.1 ↑a.2) j) (‖Sum.elim x (fun a => pt (nuc ↑a.1)) i - Sum.elim x (fun a => pt (nuc ↑a.1)) j‖ ^ 2)
  simp only [Fintype.sum_sum_type,Sum.elim_inl,Sum.elim_inr,sum_add_distrib] at h
  --> h : 0 ≤ ∑ a₁, ∑ a₁_1, -1 * -1 * wk (0 + 0) (‖x a₁ - x a₁_1‖ ^ 2) + ∑ a₂, ∑ a₁, qq ↑a₂.1 ↑a₂.2 * -1 * wk (ts ↑a₂.1 ↑a₂.2 + 0) (‖pt (nuc ↑a₂.1) - x a₁‖ ^ 2) + (∑ a₁, ∑ a₂, -1 * qq ↑a₂.1 ↑a₂.2 * wk (0 + ts ↑a₂.1 ↑a₂.2) (‖x a₁ - pt (nuc ↑a₂.1)‖ ^ 2) + ∑ a₂, ∑ a₂_1, qq ↑a₂.1 ↑a₂.2 * qq ↑a₂_1.1 ↑a₂_1.2 * wk (ts ↑a₂.1 ↑a₂.2 + ts ↑a₂_1.1 ↑a₂_1.2) (‖pt (nuc ↑a₂.1) - pt (nuc ↑a₂_1.1)‖ ^ 2))
  rw [sum_comm (s:=(univ : Finset (Fin 10 × Fin 4))) (t:=(univ : Finset (Fin 24)))] at h
  --> h : 0 ≤ … + ∑ y, ∑ x_1, qq ↑x_1.1 ↑x_1.2 * -1 * wk (ts ↑x_1.1 ↑x_1.2 + 0) (‖pt (nuc ↑x_1.1) - x y‖ ^ 2) + …
  simp only [Fintype.sum_prod_type,nd_e,norm_sub_rev (pt _) (x _),neg_mul,mul_neg,one_mul,mul_one,neg_neg,add_zero,zero_add,sum_neg_distrib] at h
  --> h : 0 ≤ ∑ x_1, ∑ x_2, wk 0 (‖x x_1 - x x_2‖ ^ 2) + -∑ x_1, ∑ x_2, ∑ x_3, qq ↑x_2 ↑x_3 * wk (ts ↑x_2 ↑x_3) (‖x x_1 - pt (nuc ↑x_2)‖ ^ 2) + (-∑ x_1, ∑ x_2, ∑ x_3, qq ↑x_2 ↑x_3 * wk (ts ↑x_2 ↑x_3) (‖x x_1 - pt (nuc ↑x_2)‖ ^ 2) + ∑ x, ∑ x_1, ∑ x_2, ∑ x_3, qq ↑x ↑x_1 * qq ↑x_2 ↑x_3 * wk (ts ↑x ↑x_1 + ts ↑x_2 ↑x_3) (ND ↑x ↑x_2))
  rw [half (fun i j => wk 0 (‖x i-x j‖^2)) fun i j => by rw [norm_sub_rev]] at h
  --> h : 0 ≤ 2 * ∑ i, ∑ j < i, wk 0 (‖x i - x j‖ ^ 2) + ∑ i, wk 0 (‖x i - x i‖ ^ 2) + … + …
  have t : ∑ i : Fin 24, ∑ j ∈ Iio i, tau=276*tau := by simp only [sum_const,Fin.card_Iio,←sum_smul]; rw [show ∑ i : Fin 24, i.val=276 by decide]; /-> ⊢ 276 • tau = 276 * tau -/ simp
  have w : ∑ i, wk 0 (‖x i-x i‖^2)=24*wk 0 0 := by simp
  have r (i j) : rem ‖x j-x i‖=1/‖x i-x j‖+tau-wk 0 (‖x i-x j‖^2) := by rw [norm_sub_rev,rem]
  simp only [cou_e,r,VE,sp,DS,sum_add_distrib,sum_sub_distrib,Finset.sum_range]
  linarith
lemma lower (S : (molecule 24 12 nuclei).IsState f) : EN-DS/2-12*wk 0 0-276*tau-∑ a ∈ range 3, cc a-24*(rho+∑ A ∈ range 10, Wc A)-2*∑ i ∈ range 12, RN i ≤ (molecule 24 12 nuclei).energy f := by
  have T : Test f := ⟨S.1,S.2.1⟩
  have N : ip f f=1 := by simpa only [ip,sq] using S.2.2.2
  let s := univ.filter fun i : Fin 24 => i.val<12
  have p : Anti s f := fun i a j b h => S.2.2.1 i j h (by simp [s] at a b; /-> i j : Fin 24;  h : i ≠ j;  a : ↑i < 12;  b : ↑j < 12  ⊢ ↑i < 12 ↔ ↑j < 12 -/ omega)
  have q : Anti sᶜ f := fun i a j b h => S.2.2.1 i j h (by simp [s] at a b; /-> i j : Fin 24;  h : i ≠ j;  a : 12 ≤ ↑i;  b : 12 ≤ ↑j  ⊢ ↑i < 12 ↔ ↑j < 12 -/ omega)
  have a := (((HI.us (eV_hi T)).add (HI.us fun i => HI.sum (Iio i) fun j h => eR_hi T (mem_Iio.1 h).ne)).add ((T.bi.hi T.bi).mul (EN-(DS/2+12*wk 0 0+276*tau)))).le (pot_hi T.dec) fun x => by
    --> x : Fin 24 → Space
    --> ⊢ ∑ i, VE (x i) * (f x * f x) + ∑ i, ∑ i_1 < i, rem ‖x i_1 - x i‖ * (f x * f x) + (EN - (DS / 2 + 12 * wk 0 0 + 276 * tau)) * (f x * f x) ≤ (molecule 24 12 nuclei).potential x * f x ^ 2
    simp only [←sum_mul,molecule,en_e]; /-> ⊢ (∑ i, VE (x i)) * (f x * f x) + (∑ i, ∑ i_1 < i, rem ‖x i_1 - x i‖) * (f x * f x) + … ≤ (coulomb nuclei x + EN) * f x ^ 2 -/ linarith [mul_le_mul_of_nonneg_right (ons x) (mul_self_nonneg (f x))]
  --> a : ∑ i, eV f i + ∑ i, ∑ i_1 < i, eR f i_1 i + (EN - (DS / 2 + 12 * wk 0 0 + 276 * tau)) * ip f f ≤ ∑ i, ((∑ j < i, ∫ (x : Fin 24 → Space), 1 / ‖x i - x j‖ * (f x * f x)) - ∑ A ∈ range 10, ZZ A * ∫ (x : Fin 24 → Space), 1 / ‖x i - pt (nuc A)‖ * (f x * f x)) + EN * ip f f
  have b := sum_nonneg (s:=univ) fun i _ => one_n T i
  --> b : 0 ≤ ∑ i, (1 / 2 * ∑ k, ip (di i k f) (di i k f) + eV f i + (rho + ∑ A ∈ range 10, Wc A) * ip f f + ∑ a ∈ range 3, cc a * ip f (Pr (uu a) i f) + ∑ a ∈ range 12, ip f (Pr (RR a) i f))
  simp only [sum_add_distrib,N,sum_const,card_univ,Fintype.card_fin,nsmul_eq_mul,←mul_sum,Nat.cast_ofNat] at b
  --> b : 0 ≤ 1 / 2 * ∑ i, ∑ k, ip (di i k f) (di i k f) + ∑ x, eV f x + 24 * ((rho + ∑ A ∈ range 10, Wc A) * 1) + ∑ x, ∑ a ∈ range 3, cc a * ip f (Pr (uu a) x f) + ∑ x, ∑ a ∈ range 12, ip f (Pr (RR a) x f)
  have c : ∑ i, ∑ a ∈ range 12, ip f (Pr (RR a) i f) ≤ 2*∑ i ∈ range 12, RN i := by
    rw [sum_comm,mul_sum]; refine rle fun a _ => ?_
    --> a : ℕ;  x✝ : a < 12  ⊢ ∑ x, ip f (Pr (RR a) x f) ≤ 2 * RN a
    have := add_le_add (pauli3 (RR_bi a) T.dec p) (pauli3 (RR_bi a) T.dec q)
    --> this : ∑ i ∈ s, ip f (Pr (RR a) i f) + ∑ i ∈ sᶜ, ip f (Pr (RR a) i f) ≤ ip (RR a) (RR a) * ip f f + ip (RR a) (RR a) * ip f f
    rw [sum_add_sum_compl,N,RR_n] at this; /-> this : ∑ i, ip f (Pr (RR a) i f) ≤ RN a * 1 + RN a * 1 -/ linarith
  have z (i j) (h : j ∈ Iio i) : 0 ≤ eR f j i := by simpa using two_n T (mem_Iio.1 h).ne 0 zero_le_one
  have sub (i) (h : i ∈ sᶜ) : s ⊆ Iio i := fun j k => by simp [s] at h k ⊢; /-> i j : Fin 24;  h : 12 ≤ ↑i;  k : ↑j < 12  ⊢ j < i -/ omega
  have d : ∑ i ∈ sᶜ, ∑ j ∈ s, 1*∑ a ∈ range 3, cc a*ip f (Pr (uu a) j (Pr (uu a) i f)) ≤ ∑ i, ∑ j ∈ Iio i, eR f j i :=
    (sum_le_sum fun i h => (sum_le_sum fun j k => two_n T (mem_Iio.1 (sub i h k)).ne 1 le_rfl).trans (sum_le_sum_of_subset_of_nonneg (sub i h) fun j k _ => z i j k)).trans (sum_le_sum_of_subset_of_nonneg (subset_univ _) fun i _ _ => sum_nonneg (z i))
  have e := rle (n:=3) fun a h => mul_le_mul_of_nonneg_left (pauli2 (uu_un h) T.dec p q) (f_cc a h).le
  --> e : ∑ i ∈ range 3, cc i * (∑ i_1 ∈ s, ip f (Pr (uu i) i_1 f) + ∑ i_1 ∈ sᶜ, ip f (Pr (uu i) i_1 f) - ip f f) ≤ ∑ i ∈ range 3, cc i * ∑ j ∈ sᶜ, ∑ i_1 ∈ s, ip f (Pr (uu i) i_1 (Pr (uu i) j f))
  rw [en_eq T.dec fun i k => T.di _,(pot_hi T.dec).e]
  --> ⊢ … ≤ 1 / 2 * ∑ i, ∑ k, ip (di i k f) (di i k f) + (∑ i, ((∑ j < i, ∫ (x : Fin 24 → Space), 1 / ‖x i - x j‖ * (f x * f x)) - ∑ A ∈ range 10, ZZ A * ∫ (x : Fin 24 → Space), 1 / ‖x i - pt (nuc A)‖ * (f x * f x)) + EN * ip f f)
  simp only [sum_add_sum_compl,N,s3,one_mul,sum_add_distrib,←mul_sum] at a b d e ⊢
  --> a : … + … * 1 ≤ … + EN * 1
  --> b : 0 ≤ … + (cc 0 * ∑ i, ip f (Pr (uu 0) i f) + cc 1 * ∑ i, ip f (Pr (uu 1) i f) + cc 2 * ∑ i, ip f (Pr (uu 2) i f)) + …
  --> d : cc 0 * ∑ i ∈ sᶜ, ∑ i_1 ∈ s, ip f (Pr (uu 0) i_1 (Pr (uu 0) i f)) + cc 1 * ∑ i ∈ sᶜ, ∑ i_1 ∈ s, ip f (Pr (uu 1) i_1 (Pr (uu 1) i f)) + cc 2 * ∑ i ∈ sᶜ, ∑ i_1 ∈ s, ip f (Pr (uu 2) i_1 (Pr (uu 2) i f)) ≤ ∑ i, ∑ j < i, eR f j i
  --> e : cc 0 * (∑ i, ip f (Pr (uu 0) i f) - 1) + cc 1 * (∑ i, ip f (Pr (uu 1) i f) - 1) + cc 2 * (∑ i, ip f (Pr (uu 2) i f) - 1) ≤ cc 0 * ∑ j ∈ sᶜ, ∑ i ∈ s, ip f (Pr (uu 0) i (Pr (uu 0) j f)) + cc 1 * ∑ j ∈ sᶜ, ∑ i ∈ s, ip f (Pr (uu 1) i (Pr (uu 1) j f)) + cc 2 * ∑ j ∈ sᶜ, ∑ i ∈ s, ip f (Pr (uu 2) i (Pr (uu 2) j f))
  --> ⊢ … - (cc 0 + cc 1 + cc 2) - 24 * (rho + ∑ A ∈ range 10, Wc A) - 2 * ∑ i ∈ range 12, RN i ≤ … + (… + EN * 1)
  linarith

end
noncomputable section
open MeasureTheory Numerics Real Function Filter Topology
open Finset hiding max min
set_option maxHeartbeats 1000000
abbrev I24 := Fin 24
abbrev PP := Equiv.Perm I24
section
variable {n : ℕ}
lemma pi1 {h : Fin n → Space → ℝ} (B : ∀ k, BI (h k)) (i) {g : Space → ℝ} {a} (G : HI g a) : HI (fun x : Fin n → Space => g (x i)*∏ k ∈ univ.erase i, h k (x k)) (a*∏ k ∈ univ.erase i, ∫ y, h k y) := by
  refine (HI.pi (f:=fun k => if k=i then g else h k) (a:=fun k => if k=i then a else ∫ y, h k y) fun k => by split_ifs; exacts [G,HI.of (B k).i]).cv (fun x => ?_) ?_ <;>
  (rw [←mul_prod_erase _ _ (mem_univ i),if_pos rfl]; exact congrArg _ (prod_congr rfl fun j h => by rw [if_neg (ne_of_mem_erase h)]))
lemma pi2 {u : Space → ℝ} (U : Un u) {h : Fin n → Space → ℝ} (B : ∀ k, BI (h k)) {i j} (ij : i≠j) {a} (G : HI (fun z : Space × Space => 1/‖z.1-z.2‖*(h i z.1*h j z.2)) a) : HI (fun x : Fin n → Space => 1/‖x i-x j‖*∏ k, h k (x k)) (a*∏ k ∈ (univ.erase i).erase j, ∫ y, h k y) := by
  have s (F H : Fin n → ℝ) (e : ∀ k, k≠i → k≠j → F k=H k) : ∏ k, F k=F i*F j*∏ k ∈ (univ.erase i).erase j, H k := by
    rw [←mul_prod_erase _ _ (mem_univ i),←mul_prod_erase _ _ (mem_erase.2 ⟨ij.symm,mem_univ j⟩),←mul_assoc]; /-> ⊢ F i * F j * ∏ x ∈ (univ.erase i).erase j, F x = F i * F j * ∏ k ∈ (univ.erase i).erase j, H k -/ exact congrArg _ (prod_congr rfl fun k l => by simp at l; /-> k : Fin n;  l : ¬k = j ∧ ¬k = i  ⊢ F k = H k -/ exact e k l.2 l.1)
  have I := HI.of ((Dec.prod B).pair ij)
  --> I : HI (fun x => 1 / ‖x i - x j‖ * ∏ i, h i (x i)) (∫ (x : Fin n → Space), 1 / ‖x i - x j‖ * ∏ i, h i (x i))
  have P := (HI.pi (f:=fun k => if k=i ∨ k=j then fun y => u y*u y else h k) (a:=fun k => if k=i ∨ k=j then 1 else ∫ y, h k y) fun k => by split_ifs; exacts [⟨(U.b.mul U.b).i,U.n⟩,HI.of (B k).i]).mul a
  --> P : HI (fun x => a * ∏ i_1, (if i_1 = i ∨ i_1 = j then fun y => u y * u y else h i_1) (x i_1)) (a * ∏ i_1, if i_1 = i ∨ i_1 = j then 1 else ∫ (y : Space), h i_1 y)
  refine ⟨I.i,((marg U i (marg U j I)).eq P fun x => ?_).trans ?_⟩
  --> x : Fin n → Space
  --> ⊢ (∫ (y : Space), (∫ (y_1 : Space), 1 / ‖update (update x i y) j y_1 i - update (update x i y) j y_1 j‖ * ∏ i_1, h i_1 (update (update x i y) j y_1 i_1)) * (u (update x i y j) * u (update x i y j))) * (u (x i) * u (x i)) = a * ∏ i_1, (if i_1 = i ∨ i_1 = j then fun y => u y * u y else h i_1) (x i_1)
  · have e (y z) := s (fun k => h k (update (update x i y) j z k)) (fun k => h k (x k)) fun k a b => by simp [a,b]
    --> e : ∀ (y z : Space), ∏ k, h k (update (update x i y) j z k) = h i (update (update x i y) j z i) * h j (update (update x i y) j z j) * ∏ k ∈ (univ.erase i).erase j, h k (x k)
    have g := (integral_prod _ G.i).symm.trans G.e
    --> g : ∫ (x : Space) (y : Space), 1 / ‖(x, y).1 - (x, y).2‖ * (h i (x, y).1 * h j (x, y).2) = a
    simp only [e]
    --> ⊢ (∫ (y : Space), (∫ (y_1 : Space), … * (h i (update (update x i y) j y_1 i) * h j (update (update x i y) j y_1 j) * ∏ k ∈ (univ.erase i).erase j, h k (x k))) * …) * (u (x i) * u (x i)) = …
    rw [s _ (fun k => h k (x k)) fun k a b => by simp [a,b]]
    --> ⊢ … = a * ((if i = i ∨ i = j then fun y => u y * u y else h i) (x i) * (if j = i ∨ j = j then fun y => u y * u y else h j) (x j) * ∏ k ∈ (univ.erase i).erase j, h k (x k))
    simp only [update_self,update_of_ne ij,update_of_ne ij.symm,←mul_assoc,integral_mul_const,true_or,or_true,if_true] at g ⊢
    --> g : ∫ (x : Space) (y : Space), 1 / ‖x - y‖ * h i x * h j y = a
    --> ⊢ ((∫ (a : Space) (a_1 : Space), 1 / ‖a - a_1‖ * h i a * h j a_1) * …) * u (x j) * u (x j) * u (x i) * u (x i) = a * u (x i) * u (x i) * u (x j) * u (x j) * …
    rw [g]; /-> ⊢ (a * …) * u (x j) * u (x j) * u (x i) * u (x i) = … -/ ring
  --> ⊢ (a * ∏ i_1, if i_1 = i ∨ i_1 = j then 1 else ∫ (y : Space), h i_1 y) = a * …
  · rw [s _ (fun k => ∫ y, h k y) fun k a b => by simp [a,b]]; /-> ⊢ a * (((if i = i ∨ i = j then 1 else ∫ (y : Space), h i y) * if j = i ∨ j = j then 1 else ∫ (y : Space), h j y) * …) = a * ∏ k ∈ (univ.erase i).erase j, ∫ (y : Space), h k y -/ simp
variable (S : Fin n → Bool)
def SG := univ.filter fun σ : Equiv.Perm (Fin n) => ∀ i, S (σ i)=S i
def sg (σ : Equiv.Perm (Fin n)) : ℝ := ((Equiv.Perm.sign σ : ℤ) : ℝ)
lemma sg_sq (σ : Equiv.Perm (Fin n)) : sg σ*sg σ=1 := by rcases Int.units_eq_one_or (Equiv.Perm.sign σ) with h|h <;> simp [sg,h]
lemma sg_sw (σ) {i j : Fin n} (h : i≠j) : sg (σ*Equiv.swap i j)= -sg σ := by simp [sg,h]
lemma SG_m {σ} : σ ∈ SG S ↔ ∀ i, S (σ i)=S i := by simp [SG]
lemma SG_sw {σ} (h : σ ∈ SG S) (i j) : σ*Equiv.swap i j ∈ SG S ↔ S i=S j := by
  rw [SG_m] at *; simp only [Equiv.Perm.mul_apply,h]
  exact ⟨fun k => by simpa using k j,fun k l => by grind⟩
def Sl (w : Fin n → Fin n → Space → ℝ) (x : Fin n → Space) := ∑ σ ∈ SG S, sg σ*∏ k, w k (σ k) (x k)
lemma Sl_dec {w} (h : ∀ k a, BI (w k a)) : Dec (Sl S w) := by
  have := (DD Space n).sum_mem (t:=SG S) fun σ _ => (Dec.prod fun k => h k (σ k)).mul (Bd.const (sg σ))
  --> this : (∑ i ∈ SG S, fun x => sg i * ∏ i_1, w i_1 (i i_1) (x i_1)) ∈ DD Space n
  rw [sum_fn] at this; /-> this : (fun a => ∑ c ∈ SG S, sg c * ∏ i, w i (c i) (a i)) ∈ DD Space n -/ exact this
lemma Sl_hi {w : Fin n → Fin n → Space → ℝ} {v : (Fin n → Space) → ℝ} {M : Equiv.Perm (Fin n) → Equiv.Perm (Fin n) → ℝ} (h : ∀ σ τ : Equiv.Perm (Fin n), HI (fun x => v x*∏ k, w k (σ k) (x k)*w k (τ k) (x k)) (M σ τ)) : HI (fun x => v x*(Sl S w x*Sl S w x)) (∑ σ ∈ SG S, ∑ τ ∈ SG S, sg σ*sg τ*M σ τ) :=
  (HI.sum _ fun σ _ => HI.sum _ fun τ _ => (h σ τ).mul _).fn fun x => by
    --> ⊢ v x * (Sl S w x * Sl S w x) = ∑ i ∈ SG S, ∑ i_1 ∈ SG S, sg i * sg i_1 * (v x * ∏ k, w k (i k) (x k) * w k (i_1 k) (x k))
    rw [Sl,sum_mul_sum]; simp only [mul_sum,prod_mul_distrib]; /-> ⊢ ∑ x_1 ∈ SG S, ∑ i ∈ SG S, v x * ((sg x_1 * ∏ k, w k (x_1 k) (x k)) * (sg i * ∏ k, w k (i k) (x k))) = ∑ x_1 ∈ SG S, ∑ x_2 ∈ SG S, sg x_1 * sg x_2 * (v x * ((∏ x_3, w x_3 (x_1 x_3) (x x_3)) * ∏ x_3, w x_3 (x_2 x_3) (x x_3))) -/ exact sum_congr rfl fun _ _ => sum_congr rfl fun _ _ => by ring
variable {o : Fin n → Space → ℝ}
lemma Sl_anti {i j} (ij : i≠j) (h : S i=S j) (x) : Sl S (fun _ => o) (x ∘ Equiv.swap i j)= -Sl S (fun _ => o) x := by
  rw [Sl,Sl,←sum_neg_distrib]
  --> ⊢ ∑ σ ∈ SG S, sg σ * ∏ k, o (σ k) ((x ∘ ⇑(Equiv.swap i j)) k) = ∑ x_1 ∈ SG S, -(sg x_1 * ∏ k, o (x_1 k) (x k))
  refine sum_equiv (Equiv.mulRight (Equiv.swap i j)) (fun σ => ⟨fun k => (SG_sw S k i j).2 h,fun k => by simpa using (SG_sw S k i j).2 h⟩) fun σ _ => ?_
  --> σ : Equiv.Perm (Fin n);  x✝ : σ ∈ SG S
  --> ⊢ … = -(sg ((Equiv.mulRight (Equiv.swap i j)) σ) * ∏ k, o (((Equiv.mulRight (Equiv.swap i j)) σ) k) (x k))
  rw [←Equiv.prod_comp (Equiv.swap i j)]; /-> ⊢ sg σ * ∏ i_1, o (σ ((Equiv.swap i j) i_1)) ((x ∘ ⇑(Equiv.swap i j)) ((Equiv.swap i j) i_1)) = … -/ simp [sg_sw _ ij]
variable (N : ∀ a, Nice (o a))
include N
lemma Sl_sm : ContDiff ℝ (⊤:ℕ∞) (Sl S fun _ => o) := ContDiff.sum fun σ _ => contDiff_const.mul (contDiff_prod fun k _ => (N _).s.comp (contDiff_apply ℝ Space k))
lemma Sl_d (i k) : di i k (Sl S fun _ => o)=Sl S fun l a => if l=i then d1 k (o a) else o a := by
  ext x; refine (di_line ((Sl_sm S N).differentiable (by simp)) x i k).unique (HasDerivAt.fun_sum fun σ _ => HasDerivAt.const_mul _ ?_)
  --> x : Fin n → Space;  σ : Equiv.Perm (Fin n);  x✝ : σ ∈ SG S
  --> ⊢ HasDerivAt (fun t => ∏ k_1, (fun x => o) k_1 (σ k_1) (update x i (x i + t • EuclideanSpace.single k 1) k_1)) (∏ k_1, (fun l a => if l = i then d1 k (o a) else o a) k_1 (σ k_1) (x k_1)) 0
  have e (y) : ∏ l ∈ univ.erase i, o (σ l) (update x i y l)=∏ l ∈ univ.erase i, (if l=i then d1 k (o (σ l)) else o (σ l)) (x l) := prod_congr rfl fun l h => by simp [ne_of_mem_erase h]
  simp only [←mul_prod_erase univ _ (mem_univ i),e,update_self,if_true]
  --> ⊢ HasDerivAt (fun t => o (σ i) … * ∏ l ∈ univ.erase i, (if l = i then d1 k (o (σ l)) else o (σ l)) (x l)) (d1 k (o (σ i)) (x i) * ∏ l ∈ univ.erase i, (if l = i then d1 k (o (σ l)) else o (σ l)) (x l)) 0
  exact HasDerivAt.mul_const (((N _).df _).hasFDerivAt.hasLineDerivAt _) _
variable (O : ∀ a b, S a=S b → ∫ y, o a y*o b y=if a=b then 1 else 0)
include O
lemma ov {σ τ} (a : σ ∈ SG S) (b : τ ∈ SG S) (s : Finset (Fin n)) : ∏ k ∈ s, ∫ y, o (σ k) y*o (τ k) y=if ∀ k ∈ s, σ k=τ k then 1 else 0 := by
  rw [SG_m] at a b; rw [prod_congr rfl fun k _ => O _ _ ((a k).trans (b k).symm),prod_boole]; /-> a : ∀ (i : Fin n), S (σ i) = S i;  b : ∀ (i : Fin n), S (τ i) = S i  ⊢ (if ∀ i ∈ s, σ i = τ i then 1 else 0) = if ∀ k ∈ s, σ k = τ k then 1 else 0 -/ congr
lemma sc1 (i) (v : Space → ℝ) (g : Fin n → Space → ℝ) (I : ∀ a b, Integrable fun y => v y*(g a y*g b y)) : ∫ x, v (x i)*(Sl S (fun l a => if l=i then g a else o a) x*Sl S (fun l a => if l=i then g a else o a) x)=∑ σ ∈ SG S, ∫ y, v y*(g (σ i) y*g (σ i) y) := by
  refine (Sl_hi S fun σ τ => (pi1 (fun k => (N (σ k)).b.mul (N (τ k)).b) i (HI.of (I (σ i) (τ i)))).fn fun x => ?_).e.trans (sum_congr rfl fun σ a => ?_)
  --> σ τ : Equiv.Perm (Fin n);  x : Fin n → Space
  --> ⊢ v (x i) * ∏ k, (if k = i then g (σ k) else o (σ k)) (x k) * (if k = i then g (τ k) else o (τ k)) (x k) = v (x i) * (g (σ i) (x i) * g (τ i) (x i)) * ∏ k ∈ univ.erase i, o (σ k) (x k) * o (τ k) (x k)
  · rw [←mul_prod_erase _ _ (mem_univ i),←mul_assoc]; simp only [if_true]; /-> ⊢ … * ∏ x_1 ∈ univ.erase i, (if x_1 = i then g (σ x_1) else o (σ x_1)) (x x_1) * (if x_1 = i then g (τ x_1) else o (τ x_1)) (x x_1) = v (x i) * (g (σ i) (x i) * g (τ i) (x i)) * … -/ exact congrArg _ (prod_congr rfl fun j h => by simp [ne_of_mem_erase h])
  --> σ : Equiv.Perm (Fin n);  a : σ ∈ SG S
  --> ⊢ ∑ τ ∈ SG S, sg σ * sg τ * ((∫ (x : Space), v x * (g (σ i) x * g (τ i) x)) * ∏ k ∈ univ.erase i, ∫ (y : Space), o (σ k) y * o (τ k) y) = …
  rw [sum_eq_single_of_mem σ a fun τ b h => ?_]
  --> ⊢ sg σ * sg σ * ((∫ (x : Space), v x * (g (σ i) x * g (σ i) x)) * ∏ k ∈ univ.erase i, ∫ (y : Space), o (σ k) y * o (σ k) y) = …
  · rw [ov S N O a a]; /-> ⊢ sg σ * sg σ * (… * if ∀ k ∈ univ.erase i, σ k = σ k then 1 else 0) = … -/ simp [sg_sq]
  --> τ : Equiv.Perm (Fin n);  b : τ ∈ SG S;  h : τ ≠ σ
  --> ⊢ sg σ * sg τ * ((∫ (x : Space), v x * (g (σ i) x * g (τ i) x)) * ∏ k ∈ univ.erase i, ∫ (y : Space), o (σ k) y * o (τ k) y) = 0
  rw [ov S N O a b,if_neg]; /-> ⊢ sg σ * sg τ * ((∫ (x : Space), v x * (g (σ i) x * g (τ i) x)) * 0) = 0 -/ simp
  --> ⊢ ¬∀ k ∈ univ.erase i, σ k = τ k
  intro e; simp at e; refine h (Equiv.ext fun k => ?_)
  --> e : ∀ (k : Fin n), ¬k = i → σ k = τ k;  k : Fin n  ⊢ τ k = σ k
  obtain ⟨l,m⟩ := σ.surjective (τ i)
  --> l : Fin n;  m : σ l = τ i
  have := @Equiv.injective _ _ τ l i; /-> this : τ l = τ i → l = i -/ grind
lemma sc2 {i j} (ij : i≠j) {V : Fin n → Fin n → Fin n → Fin n → ℝ} (I : ∀ a b c d, HI (fun z : Space × Space => 1/‖z.1-z.2‖*((o a z.1*o b z.1)*(o c z.2*o d z.2))) (V a b c d)) : ∫ x : Fin n → Space, 1/‖x i-x j‖*(Sl S (fun _ => o) x*Sl S (fun _ => o) x)=∑ σ ∈ SG S, (V (σ i) (σ i) (σ j) (σ j)-if S (σ i)=S (σ j) then V (σ i) (σ j) (σ j) (σ i) else 0) := by
  have U : Un (o i) := ⟨(N i).b,(O i i rfl).trans (if_pos rfl)⟩
  refine (Sl_hi S (w:=fun _ => o) fun σ τ => pi2 U (fun k => (N (σ k)).b.mul (N (τ k)).b) ij (I _ _ _ _)).e.trans (sum_congr rfl fun σ a => ?_)
  --> σ : Equiv.Perm (Fin n);  a : σ ∈ SG S
  --> ⊢ ∑ τ ∈ SG S, sg σ * sg τ * (V (σ i) (τ i) (σ j) (τ j) * ∏ k ∈ (univ.erase i).erase j, ∫ (y : Space), o (σ k) y * o (τ k) y) = V (σ i) (σ i) (σ j) (σ j) - …
  have ne : σ*Equiv.swap i j≠σ := by simp [ij]
  rw [sum_congr rfl (g:=fun τ => (if τ=σ then V (σ i) (σ i) (σ j) (σ j) else 0)-if τ=σ*Equiv.swap i j then V (σ i) (σ j) (σ j) (σ i) else 0) fun τ b => ?_]
  --> ⊢ ∑ τ ∈ SG S, ((if τ = σ then V (σ i) (σ i) (σ j) (σ j) else 0) - if τ = σ * Equiv.swap i j then V (σ i) (σ j) (σ j) (σ i) else 0) = …
  · simp only [sum_sub_distrib,sum_ite_eq',a,if_true,SG_sw S a,(SG_m S).1 a]
  --> τ : Equiv.Perm (Fin n);  b : τ ∈ SG S
  --> ⊢ … = (if τ = σ then V (σ i) (σ i) (σ j) (σ j) else 0) - if τ = σ * Equiv.swap i j then V (σ i) (σ j) (σ j) (σ i) else 0
  rw [ov S N O a b]
  --> ⊢ sg σ * sg τ * (V (σ i) (τ i) (σ j) (τ j) * if ∀ k ∈ (univ.erase i).erase j, σ k = τ k then 1 else 0) = …
  by_cases p : τ=σ
  --> p : τ = σ
  · rw [p,if_neg ne.symm]; /-> ⊢ sg σ * sg σ * (V (σ i) (σ i) (σ j) (σ j) * if ∀ k ∈ (univ.erase i).erase j, σ k = σ k then 1 else 0) = (if σ = σ then V (σ i) (σ i) (σ j) (σ j) else 0) - 0 -/ simp [sg_sq]
  --> p : ¬τ = σ
  by_cases q : τ=σ*Equiv.swap i j
  --> q : τ = σ * Equiv.swap i j
  · rw [if_neg p,q,if_pos fun k h => by simp at h; simp [Equiv.swap_apply_def,h]]; /-> ⊢ sg σ * sg (σ * Equiv.swap i j) * (V (σ i) ((σ * Equiv.swap i j) i) (σ j) ((σ * Equiv.swap i j) j) * 1) = 0 - if σ * Equiv.swap i j = σ * Equiv.swap i j then V (σ i) (σ j) (σ j) (σ i) else 0 -/ simp [sg_sw _ ij,sg_sq]
  --> q : ¬τ = σ * Equiv.swap i j
  rw [if_neg p,if_neg q,if_neg]; /-> ⊢ sg σ * sg τ * (V (σ i) (τ i) (σ j) (τ j) * 0) = 0 - 0 -/ simp
  --> ⊢ ¬∀ k ∈ (univ.erase i).erase j, σ k = τ k
  intro e; simp at e
  --> e : ∀ (k : Fin n), ¬k = j → ¬k = i → σ k = τ k  ⊢ False
  have k (m) (h : m=i ∨ m=j) : τ m=σ i ∨ τ m=σ j := by
    obtain ⟨l,r⟩ := σ.surjective (τ m)
    --> l : Fin n;  r : σ l = τ m
    have := @Equiv.injective _ _ τ l m; have := e l; clear I O; /-> this✝ : τ l = τ m → l = m;  this : ¬l = j → ¬l = i → σ l = τ l -/ grind
  have t := τ.injective.ne ij
  --> t : τ i ≠ τ j
  have ki := k i (.inl rfl)
  --> ki : τ i = σ i ∨ τ i = σ j
  have kj := k j (.inr rfl)
  --> kj : τ j = σ i ∨ τ j = σ j
  clear I O k
  rcases ki with h|h
  --> h : τ i = σ i
  · exact p (Equiv.ext fun l => by have := e l; /-> l : Fin n;  this : ¬l = j → ¬l = i → σ l = τ l  ⊢ τ l = σ l -/ grind)
  --> h : τ i = σ j
  · exact q (Equiv.ext fun l => by have := e l; simp only [Equiv.Perm.mul_apply,Equiv.swap_apply_def]; /-> l : Fin n;  this : ¬l = j → ¬l = i → σ l = τ l  ⊢ τ l = σ (if l = i then j else if l = j then i else l) -/ grind)
omit N O in
lemma av (F : Fin n → ℝ) : ∑ i, ∑ σ ∈ SG S, F (σ i)=(SG S).card*∑ a, F a := by rw [sum_comm]; simp only [Equiv.sum_comp,sum_const,nsmul_eq_mul]
lemma sc3 {V : Fin n → Fin n → Fin n → Fin n → ℝ} (I : ∀ a b c d, HI (fun z : Space × Space => 1/‖z.1-z.2‖*((o a z.1*o b z.1)*(o c z.2*o d z.2))) (V a b c d)) : 2*∑ i, ∑ j ∈ Iio i, (∫ x : Fin n → Space, 1/‖x i-x j‖*(Sl S (fun _ => o) x*Sl S (fun _ => o) x))=(SG S).card*∑ a, ∑ b, (V a a b b-if S a=S b then V a b b a else 0) := by
  have h := half (fun i j => ∫ x : Fin n → Space, 1/‖x i-x j‖*(Sl S (fun _ => o) x*Sl S (fun _ => o) x)) fun i j => by congr 1; ext x; /-> i j : Fin n;  x : Fin n → Space  ⊢ … = 1 / ‖x j - x i‖ * (Sl S (fun x => o) x * Sl S (fun x => o) x) -/ rw [norm_sub_rev]
  --> h : ∑ i, ∑ j, ∫ (x : Fin n → Space), 1 / ‖x i - x j‖ * (Sl S (fun x => o) x * Sl S (fun x => o) x) = (2 * ∑ i, ∑ j < i, ∫ (x : Fin n → Space), 1 / ‖x i - x j‖ * (Sl S (fun x => o) x * Sl S (fun x => o) x)) + ∑ i, ∫ (x : Fin n → Space), 1 / ‖x i - x i‖ * (Sl S (fun x => o) x * Sl S (fun x => o) x)
  simp only [sub_self,norm_zero,div_zero,zero_mul,integral_zero,sum_const_zero,add_zero] at h
  --> h : ∑ i, ∑ j, ∫ (x : Fin n → Space), 1 / ‖x i - x j‖ * (Sl S (fun x => o) x * Sl S (fun x => o) x) = 2 * ∑ i, ∑ j < i, ∫ (x : Fin n → Space), 1 / ‖x i - x j‖ * (Sl S (fun x => o) x * Sl S (fun x => o) x)
  rw [←h,←av]; refine sum_congr rfl fun i _ => ?_
  --> i : Fin n;  x✝ : i ∈ univ
  --> ⊢ ∑ j, … = ∑ σ ∈ SG S, ∑ b, (V (σ i) (σ i) b b - if S (σ i) = S b then V (σ i) b b (σ i) else 0)
  rw [sum_congr (s₁:=SG S) rfl fun σ _ => (Equiv.sum_comp σ _).symm,sum_comm]; refine sum_congr rfl fun j _ => ?_
  --> j : Fin n;  x✝ : j ∈ univ
  --> ⊢ … = ∑ x ∈ SG S, (V (x i) (x i) (x j) (x j) - if S (x i) = S (x j) then V (x i) (x j) (x j) (x i) else 0)
  by_cases e : i=j
  --> e : i = j
  · simp [e]
  --> e : ¬i = j
  exact sc2 S N O e I
end
lemma vari {f : (Fin 24 → Space) → ℝ} (s : ContDiff ℝ (⊤:ℕ∞) f) (D : Dec f) (d : ∀ i k, BI (di i k f)) (P : Pauli 12 f) (p : 0<∫ x, f x^2) {E} (l : (molecule 24 12 nuclei).energy f<E*∫ x, f x^2) : ∃ g, (molecule 24 12 nuclei).IsState g ∧ (molecule 24 12 nuclei).energy g<E := by
  obtain ⟨b,T,o⟩ := bump
  --> b : Space → ℝ;  T : Test b;  o : b 0 = 1
  let B (x : Fin 24 → Space) := ∏ i, b (x i)
  have t : Test B := ⟨contDiff_prod fun k _ => T.s.comp (contDiff_apply ℝ Space k),HasCompactSupport.intro (isCompact_univ_pi fun _ => T.c) fun x h => by
    --> x : Fin 24 → Space;  h : x ∉ Set.univ.pi fun x => tsupport b  ⊢ B x = 0
    by_contra k; /-> k : ¬B x = 0  ⊢ False -/ exact h fun i _ => subset_tsupport b (prod_ne_zero_iff.1 k i (mem_univ i))⟩
  have O : B 0=1 := by simp [B,o]
  have C := cut_test t s
  --> C : ∀ (n : ℕ), Test (cut B f n)
  have n := cut_pot (f:=f) t O (fun _ => 1) (by simpa only [one_mul,sq] using (D.bi.mul D.bi).i)
  --> n : Tendsto (fun n => ∫ (x : Fin 24 → Space), 1 * cut B f n x ^ 2) atTop (𝓝 (∫ (x : Fin 24 → Space), 1 * f x ^ 2))
  simp only [one_mul] at n
  --> n : Tendsto (fun n => ∫ (x : Fin 24 → Space), cut B f n x ^ 2) atTop (𝓝 (∫ (x : Fin 24 → Space), f x ^ 2))
  have e : Tendsto (fun n => (molecule 24 12 nuclei).energy (cut B f n)) atTop (𝓝 ((molecule 24 12 nuclei).energy f)) := by
    simp only [en_eq D d,fun n => en_eq (C n).dec fun i k => (C n).di _,ip,←sq]
    --> ⊢ Tendsto (fun n => (1 / 2 * ∑ x, ∑ k, ∫ (x_1 : Fin 24 → Space), di x k (cut B f n) x_1 ^ 2) + ∫ (x : Fin 24 → Space), (molecule 24 12 nuclei).potential x * cut B f n x ^ 2) atTop (𝓝 ((1 / 2 * ∑ x, ∑ k, ∫ (x_1 : Fin 24 → Space), di x k f x_1 ^ 2) + ∫ (x : Fin 24 → Space), (molecule 24 12 nuclei).potential x * f x ^ 2))
    exact ((tendsto_finset_sum _ fun i _ => tendsto_finset_sum _ fun k _ => cut_kin t O (s.differentiable (by simp)) _ D.bi (d i k)).const_mul _).add (cut_pot t O _ (pot_hi D).i)
  obtain ⟨m,a,q⟩ := ((e.eventually_lt (n.const_mul E) l).and (n.eventually_const_lt p)).exists
  --> m : ℕ;  a : (molecule 24 12 nuclei).energy (cut B f m) < E * ∫ (x : Fin 24 → Space), cut B f m x ^ 2
  --> q : 0 < ∫ (x : Fin 24 → Space), cut B f m x ^ 2
  have A : Pauli 12 (cut B f m) := fun i j h k x => by
    --> i j : Fin 24;  h : i ≠ j;  k : ↑i < 12 ↔ ↑j < 12;  x : Fin 24 → Space
    --> ⊢ cut B f m (x ∘ ⇑(Equiv.swap i j)) = -cut B f m x
    rw [cut,cut,P i j h k,mul_neg]; congr 2; /-> ⊢ B (sc m • x ∘ ⇑(Equiv.swap i j)) = B (sc m • x) -/ exact Equiv.prod_comp (Equiv.swap i j) fun i => b (sc m • x i)
  have G := C m
  --> G : Test (cut B f m)
  generalize cut B f m=g at *
  --> g : (Fin 24 → Space) → ℝ;  a : (molecule 24 12 nuclei).energy g < E * ∫ (x : Fin 24 → Space), g x ^ 2
  --> q : 0 < ∫ (x : Fin 24 → Space), g x ^ 2;  A : Pauli 12 g;  G : Test g
  obtain ⟨c,h⟩ : ∃ c : ℝ, c^2=(∫ x, g x^2)⁻¹ := ⟨_,sq_sqrt (by positivity)⟩
  refine ⟨fun x => c*g x,⟨contDiff_const.mul G.s,G.c.mul_left,fun i j h k x => by simp only [A i j h k,mul_neg],by simp only [mul_pow,integral_const_mul,h,inv_mul_cancel₀ q.ne']⟩,lt_of_eq_of_lt ?_ ((inv_mul_lt_iff₀' q).2 a)⟩
  --> ⊢ ((molecule 24 12 nuclei).energy fun x => c * g x) = (∫ (x : Fin 24 → Space), g x ^ 2)⁻¹ * (molecule 24 12 nuclei).energy g
  rw [←h]; unfold Particles.energy; rw [←integral_const_mul]; refine congrArg (integral _) (funext fun x => ?_)
  --> x : Fin 24 → Space
  --> ⊢ kinetic (molecule 24 12 nuclei).mass (fun x => c * g x) x + (molecule 24 12 nuclei).potential x * (fun x => c * g x) x ^ 2 = c ^ 2 * (kinetic (molecule 24 12 nuclei).mass g x + (molecule 24 12 nuclei).potential x * g x ^ 2)
  simp only [kinetic,fderiv_const_mul (G.s.differentiable (by simp) x),ContinuousLinearMap.smul_apply,smul_eq_mul,mul_pow,mul_div_assoc,←mul_sum]; /-> ⊢ c ^ 2 * ∑ i, ∑ i_1, (fderiv ℝ g x) (Pi.single i (EuclideanSpace.single i_1 1)) ^ 2 / (2 * (molecule 24 12 nuclei).mass i) + (molecule 24 12 nuclei).potential x * (c ^ 2 * g x ^ 2) = c ^ 2 * (∑ i, ∑ k, (fderiv ℝ g x) (Pi.single i (EuclideanSpace.single k 1)) ^ 2 / (2 * (molecule 24 12 nuclei).mass i) + …) -/ ring

end
noncomputable section
open MeasureTheory Numerics Real Function Filter Topology
open Finset hiding max min
set_option maxHeartbeats 1000000
variable [FF]
def gh (p : ℕ) := gb (nb+p)
lemma bh {p} (h : p<nh) : nb+p<nb+nh := by omega
lemma gh_n (p) (h : p<nh) : Nice (gh p) := gb_n (bh h)
def vv (t i : ℕ) := lc 12 (fun j => lc nh gh (CH j)) (GS t i)
lemma vv_hi (t i j) : HI (fun x => vv t i x*vv t j x) (∑ a ∈ range 12, ∑ b ∈ range 12, GS t i a*GS t j b*OV a b) := lc_hi (fun a _ b _ => lc_hi (fun p P q Q => ss_hi (bh P) (bh Q)) _ _) _ _
lemma vv_h (t i j) : HI (fun x => vv t i x*vv t j x) (ip (vv t i) (vv t j)) := HI.of (vv_hi ..).i
lemma vv_s (t i x) : vv (t+1) i x=vv t i x-(if i<t+1 then 0 else ip (vv t i) (vv t t)/ip (vv t t) (vv t t))*vv t t x := by
  simp only [ip,(vv_hi ..).e]; unfold vv; rw [lc,lc,lc,mul_sum,←sum_sub_distrib]; refine req fun j _ => ?_
  --> j : ℕ;  x✝ : j < 12
  --> ⊢ GS (t + 1) i j * lc nh gh (CH j) x = GS t i j * lc nh gh (CH j) x - (if i < t + 1 then 0 else (∑ a ∈ range 12, ∑ b ∈ range 12, GS t i a * GS t t b * OV a b) / ∑ a ∈ range 12, ∑ b ∈ range 12, GS t t a * GS t t b * OV a b) * (GS t t j * lc nh gh (CH j) x)
  rw [GS]; simp only [Nat.add_sub_cancel,Nat.succ_ne_zero,if_false,dite_false,Nat.lt_succ_self,dite_true,if_true]; /-> ⊢ (if i < t + 1 then GS t i j else GS t i j - ((∑ x ∈ range 12, ∑ x_1 ∈ range 12, GS t i x * GS t t x_1 * OV x x_1) / ∑ x ∈ range 12, ∑ x_1 ∈ range 12, GS t t x * GS t t x_1 * OV x x_1) * GS t t j) * lc nh gh (CH j) x = … -/ split_ifs <;> first | omega | ring
lemma vv_o (t) (h : t ≤ 12) : ∀ i j, j<t → j < i → ip (vv t i) (vv t j)=0 := by
  induction t with
  --> h : 0 ≤ 12  ⊢ ∀ (i j : ℕ), j < 0 → j < i → ip (vv 0 i) (vv 0 j) = 0
  | zero => omega
  | succ t k =>
  --> k : t ≤ 12 → ∀ (i j : ℕ), j < t → j < i → ip (vv t i) (vv t j) = 0;  h : t + 1 ≤ 12
  --> ⊢ ∀ (i j : ℕ), j < t + 1 → j < i → ip (vv (t + 1) i) (vv (t + 1) j) = 0
  intro i j a b
  --> i j : ℕ;  a : j < t + 1;  b : j < i
  have k := k (by omega)
  --> k : ∀ (i j : ℕ), j < t → j < i → ip (vv t i) (vv t j) = 0
  have p : ip (vv t t) (vv t t)≠0 := by rw [ip,(vv_hi ..).e]; /-> ⊢ ∑ a ∈ range 12, ∑ b ∈ range 12, GS t t a * GS t t b * OV a b ≠ 0 -/ exact (f_gn t (by omega) t h).ne'
  refine (((vv_h t i j).sub ((vv_h t t j).mul (if i<t+1 then 0 else ip (vv t i) (vv t t)/ip (vv t t) (vv t t)))).cv (fun x => by rw [vv_s,vv_s,if_pos a]; ring) ?_).e
  --> ⊢ 0 = ip (vv t i) (vv t j) - (if i < t + 1 then 0 else ip (vv t i) (vv t t) / ip (vv t t) (vv t t)) * ip (vv t t) (vv t j)
  by_cases e : j=t
  --> e : j = t
  · subst e; rw [if_neg (by omega)]; /-> k✝ : j ≤ 12 → ∀ (i j_1 : ℕ), j_1 < j → j_1 < i → ip (vv j i) (vv j j_1) = 0;  h : j + 1 ≤ 12;  a : j < j + 1;  k : ∀ (i j_1 : ℕ), j_1 < j → j_1 < i → ip (vv j i) (vv j j_1) = 0;  p : ip (vv j j) (vv j j) ≠ 0  ⊢ 0 = ip (vv j i) (vv j j) - ip (vv j i) (vv j j) / ip (vv j j) (vv j j) * ip (vv j j) (vv j j) -/ simp [p]
  --> e : ¬j = t
  · rw [k i j (by omega) b,k t j (by omega) (by omega)]; /-> ⊢ 0 = 0 - (if i < t + 1 then 0 else ip (vv t i) (vv t t) / ip (vv t t) (vv t t)) * 0 -/ simp
def orb (i : ℕ) := lc nh gh (CO i)
lemma orb_n (i) : Nice (orb i) := lc_nice gh_n _
lemma orb_o {i j} (I : i<12) (J : j<12) : ∫ x, orb i x*orb j x=if i=j then 1 else 0 := by
  have e (i x) : orb i x=vv 12 i x/√(GN 12 i) := by
    simp only [orb,vv,lc,CO,sum_div,sum_mul,mul_sum]; rw [sum_comm]; /-> ⊢ ∑ y ∈ range 12, ∑ x_1 ∈ range nh, GS 12 i y * CH y x_1 / √(GN 12 i) * gh x_1 x = ∑ x_1 ∈ range 12, ∑ i_1 ∈ range nh, GS 12 i x_1 * (CH x_1 i_1 * gh i_1 x) / √(GN 12 i) -/ exact req fun _ _ => req fun _ _ => by ring
  simp only [e,div_mul_div_comm,integral_div]
  --> ⊢ (∫ (a : Space), vv 12 i a * vv 12 j a) / (√(GN 12 i) * √(GN 12 j)) = if i = j then 1 else 0
  split_ifs with h
  --> h : i = j  ⊢ (∫ (a : Space), vv 12 i a * vv 12 j a) / (√(GN 12 i) * √(GN 12 j)) = 1
  · have p := f_gn 12 (by omega) i I
    --> p : 0 < GN 12 i
    rw [←h,mul_self_sqrt p.le,(vv_hi ..).e]; /-> ⊢ (∑ a ∈ range 12, ∑ b ∈ range 12, GS 12 i a * GS 12 i b * OV a b) / GN 12 i = 1 -/ exact div_self p.ne'
  --> h : ¬i = j  ⊢ (∫ (a : Space), vv 12 i a * vv 12 j a) / (√(GN 12 i) * √(GN 12 j)) = 0
  refine div_eq_zero_iff.2 (.inl ?_)
  --> ⊢ ∫ (a : Space), vv 12 i a * vv 12 j a = 0
  rcases lt_or_gt_of_ne h with h|h
  --> h : i < j
  exacts [(ip_comm ..).trans (vv_o 12 le_rfl j i I h),vv_o 12 le_rfl i j J h]
lemma dm_s (M : ℕ → ℕ → ℝ) : ∑ i ∈ range 12, ∑ p ∈ range nh, ∑ q ∈ range nh, CO i p*CO i q*M p q=∑ p ∈ range nh, ∑ q ∈ range nh, DM p q*M p q := by
  simp only [DM,sum_mul,sum_comm (s:=range 12) (t:=range nh)]
lemma orb_t (i) : ∑ k, ∫ y, d1 k (orb i) y*d1 k (orb i) y=∑ p ∈ range nh, ∑ q ∈ range nh, CO i p*CO i q*TT (nb+p) (nb+q) := by
  refine (HI.us fun k => ((orb_n i).d k).hi ((orb_n i).d k)).eq (HI.rs nh fun p P => HI.rs nh fun q Q => (tt_hi (bh P) (bh Q)).mul _) fun x => ?_
  --> x : Space
  --> ⊢ ∑ i_1, d1 i_1 (orb i) x * d1 i_1 (orb i) x = ∑ i_1 ∈ range nh, ∑ i_2 ∈ range nh, CO i i_1 * CO i i_2 * ∑ k, d1 k (gb (nb + i_1)) x * d1 k (gb (nb + i_2)) x
  simp only [orb,lc_d gh_n]; simp only [lc,Fin.sum_univ_three,sum_mul_sum,←sum_add_distrib,gh]; exact req fun _ _ => req fun _ _ => by ring
lemma orb_v (i) : ∑ A ∈ range 10, ZZ A*∫ y, 1/‖y-pt (nuc A)‖*(orb i y*orb i y)=∑ p ∈ range nh, ∑ q ∈ range nh, CO i p*CO i q*VV (nb+p) (nb+q) := by
  have e (A) := ((HI.rs nh fun p P => HI.rs nh fun q Q => (gb_hi (bh P) (bh Q) (c1_hi (pa_p (bh P) (bh Q)) _ (nuc A))).mul (CO i p*CO i q)).fn (g:=fun y => 1/‖y-pt (nuc A)‖*(orb i y*orb i y)) fun x => by
    --> A : ℕ;  x : Space
    --> ⊢ 1 / ‖x - pt (nuc A)‖ * (orb i x * orb i x) = ∑ i_1 ∈ range nh, ∑ i_2 ∈ range nh, CO i i_1 * CO i i_2 * (1 / ‖x - pt (nuc A)‖ * (gb (nb + i_1) x * gb (nb + i_2) x))
    rw [orb,lc,sum_mul_sum]; simp only [mul_sum,gh]; exact req fun _ _ => req fun _ _ => by ring).e
  --> e : ∀ (A : ℕ), ∫ (x : Space), 1 / ‖x - pt (nuc A)‖ * (orb i x * orb i x) = ∑ i_1 ∈ range nh, ∑ i_2 ∈ range nh, CO i i_1 * CO i i_2 * (PK (nb + i_1) (nb + i_2) * (vol (PA (nb + i_1) (nb + i_2)) * cb (PA (nb + i_1) (nb + i_2)) (dq (PC (nb + i_1) (nb + i_2)) (nuc A))))
  simp only [e,VV,mul_sum,sum_comm (s:=range 10) (t:=range nh),SS,dq,mul_assoc]
  exact req fun _ _ => req fun _ _ => req fun _ _ => by ring
def S4 (F : ℕ → ℕ → ℕ → ℕ → ℝ) := ∑ p ∈ range nh, ∑ q ∈ range nh, ∑ r ∈ range nh, ∑ s ∈ range nh, F p q r s
def eh (p q r s : ℕ) := ER (nb+p) (nb+q) (nb+r) (nb+s)
def V4 (a b c d : ℕ) := S4 fun p q r s => CO a p*CO b q*(CO c r*CO d s*eh p q r s)
lemma v4_hi (a b c d) : HI (fun z : Space × Space => 1/‖z.1-z.2‖*((orb a z.1*orb b z.1)*(orb c z.2*orb d z.2))) (V4 a b c d) := by
  simp only [V4,S4,←mul_sum]
  --> ⊢ HI … (∑ x ∈ range nh, ∑ x_1 ∈ range nh, CO a x * CO b x_1 * ∑ i ∈ range nh, ∑ i_1 ∈ range nh, CO c i * CO d i_1 * eh x x_1 i i_1)
  refine four (fun p P q Q r R s S => ?_) _ _ _ _
  --> p : ℕ;  P : p < nh;  q : ℕ;  Q : q < nh;  r : ℕ;  R : r < nh;  s : ℕ;  S : s < nh
  --> ⊢ HI (fun z => 1 / ‖z.1 - z.2‖ * (gh p z.1 * gh q z.1 * (gh r z.2 * gh s z.2))) (eh p q r s)
  exact ((c2_hi (pa_p (bh P) (bh Q)) (pa_p (bh R) (bh S)) (PC (nb+p) (nb+q)) (PC (nb+r) (nb+s))).mul (PK (nb+p) (nb+q)*PK (nb+r) (nb+s))).cv (fun z => by unfold gh; rw [gb_m (bh P) (bh Q),gb_m (bh R) (bh S)]; ring) (by rw [eh,ER,cf_cb (div_pos (mul_pos (pa_p (bh P) (bh Q)) (pa_p (bh R) (bh S))) (add_pos (pa_p (bh P) (bh Q)) (pa_p (bh R) (bh S))))]; simp only [SS,PD,dq]; ring)
lemma pa_c (p q) : PA p q=PA q p := add_comm ..
lemma ss_c (p q) : SS p q=SS q p := by simp only [SS,PK,KK,PA,s3]; /-> ⊢ rexp (-(ba p * ba q / (ba p + ba q)) * ((bc p 0 - bc q 0) ^ 2 + (bc p 1 - bc q 1) ^ 2 + (bc p 2 - bc q 2) ^ 2)) * vol (ba p + ba q) = rexp (-(ba q * ba p / (ba q + ba p)) * ((bc q 0 - bc p 0) ^ 2 + (bc q 1 - bc p 1) ^ 2 + (bc q 2 - bc p 2) ^ 2)) * vol (ba q + ba p) -/ ring_nf
lemma pc_c (p q k) : PC p q k=PC q p k := by simp only [PC,mix,add_comm]
lemma eh1 (p q r s) : eh p q r s=eh q p r s := by simp only [eh,ER,PD,pa_c (nb+p),ss_c (nb+p),pc_c (nb+p)]
lemma eh2 (p q r s) : eh p q r s=eh r s p q := by
  unfold eh ER; rw [mul_comm (SS _ _),mul_comm (PA _ _),add_comm (PA _ _)]; congr 2; /-> ⊢ PD (nb + p) (nb + q) (nb + r) (nb + s) = PD (nb + r) (nb + s) (nb + p) (nb + q) -/ exact dq_comm ..
lemma eh3 (p q r s) : eh p q r s=eh p q s r := by rw [eh2,eh1,eh2]
lemma dm_c (p q) : DM p q=DM q p := by simp only [DM,mul_comm]
def E4 (p q r s : ℕ) := (2*DM p q*DM r s-(DM p r*DM q s+DM p s*DM q r)/2)*eh p q r s
lemma e4_t : ∑ p ∈ range nh, ∑ r ∈ range (p+1), wt p r*∑ q ∈ range (p+1), wt p q*∑ s ∈ range (r+1), wt r s*E4 p q r s=S4 E4 := by
  rw [tri nh _ fun p r => by
    --> p r : ℕ  ⊢ … = ∑ q ∈ range (r + 1), wt r q * ∑ s ∈ range (p + 1), wt p s * E4 r q p s
    simp only [mul_sum]; rw [sum_comm]; refine req fun s _ => req fun q _ => ?_
    --> s : ℕ;  x✝¹ : s < r + 1;  q : ℕ;  x✝ : q < p + 1
    --> ⊢ wt p q * (wt r s * E4 p q r s) = wt r s * (wt p q * E4 r s p q)
    rw [E4,E4,eh2,dm_c r p,dm_c s q,dm_c r q,dm_c s p]; /-> ⊢ wt p q * (wt r s * ((2 * DM p q * DM r s - (DM p r * DM q s + DM p s * DM q r) / 2) * eh r s p q)) = wt r s * (wt p q * ((2 * DM r s * DM p q - (DM p r * DM q s + DM q r * DM p s) / 2) * eh r s p q)) -/ ring]
  --> ⊢ ∑ i ∈ range nh, ∑ j ∈ range nh, ∑ q ∈ range (i + 1), wt i q * ∑ s ∈ range (j + 1), wt j s * E4 i q j s = S4 E4
  rw [S4,←tri nh (fun p q => ∑ r ∈ range nh, ∑ s ∈ range nh, E4 p q r s) fun p q => req fun r _ => req fun s _ => by rw [E4,E4,eh1,dm_c q p]; /-> p q r : ℕ;  x✝¹ : r < nh;  s : ℕ;  x✝ : s < nh  ⊢ (2 * DM p q * DM r s - (DM p r * DM q s + DM p s * DM q r) / 2) * eh q p r s = (2 * DM p q * DM r s - (DM q r * DM p s + DM q s * DM p r) / 2) * eh q p r s -/ ring]
  --> ⊢ … = ∑ i ∈ range nh, ∑ j ∈ range (i + 1), wt i j * ∑ r ∈ range nh, ∑ s ∈ range nh, E4 i j r s
  refine req fun p _ => ?_
  --> p : ℕ;  x✝ : p < nh
  --> ⊢ ∑ j ∈ range nh, ∑ q ∈ range (p + 1), wt p q * ∑ s ∈ range (j + 1), wt j s * E4 p q j s = ∑ j ∈ range (p + 1), wt p j * ∑ r ∈ range nh, ∑ s ∈ range nh, E4 p j r s
  rw [sum_comm]; refine req fun q _ => ?_
  --> q : ℕ;  x✝ : q < p + 1
  --> ⊢ ∑ x ∈ range nh, wt p q * ∑ s ∈ range (x + 1), wt x s * E4 p q x s = wt p q * ∑ r ∈ range nh, ∑ s ∈ range nh, E4 p q r s
  rw [←mul_sum,tri nh _ fun r s => by rw [E4,E4,eh3,dm_c s r]; /-> r s : ℕ  ⊢ (2 * DM p q * DM r s - (DM p r * DM q s + DM p s * DM q r) / 2) * eh p q s r = (2 * DM p q * DM r s - (DM p s * DM q r + DM p r * DM q s) / 2) * eh p q s r -/ ring]
lemma e4_v : S4 E4=2*∑ a ∈ range 12, ∑ b ∈ range 12, V4 a a b b-∑ a ∈ range 12, ∑ b ∈ range 12, V4 a b b a := by
  have e : S4 E4=S4 fun p q r s => 2*(DM p q*DM r s*eh p q r s)-DM p s*DM q r*eh p q r s := by
    refine req fun p _ => req fun q _ => ?_
    --> p : ℕ;  x✝¹ : p < nh;  q : ℕ;  x✝ : q < nh
    --> ⊢ ∑ r ∈ range nh, ∑ s ∈ range nh, E4 p q r s = ∑ r ∈ range nh, ∑ s ∈ range nh, (fun p q r s => …) p q r s
    have k (F G : ℕ → ℕ → ℝ) (h : ∀ r s, F r s+F s r=G r s+G s r) : ∑ r ∈ range nh, ∑ s ∈ range nh, F r s=∑ r ∈ range nh, ∑ s ∈ range nh, G r s := by
      have := req (n:=nh) fun r _ => req (n:=nh) fun s _ => h r s
      --> this : ∑ i ∈ range nh, ∑ i_1 ∈ range nh, (F i i_1 + F i_1 i) = ∑ i ∈ range nh, ∑ i_1 ∈ range nh, (G i i_1 + G i_1 i)
      simp only [sum_add_distrib] at this; rw [sum_comm (f:=fun r s => F s r),sum_comm (f:=fun r s => G s r)] at this; /-> this : ∑ x ∈ range nh, ∑ x_1 ∈ range nh, F x x_1 + ∑ y ∈ range nh, ∑ x ∈ range nh, F y x = ∑ x ∈ range nh, ∑ x_1 ∈ range nh, G x x_1 + ∑ y ∈ range nh, ∑ x ∈ range nh, G y x -/ linarith
    exact k _ _ fun r s => by dsimp only [E4]; rw [eh3 p q s,dm_c s r]; /-> r s : ℕ  ⊢ (2 * DM p q * DM r s - (DM p r * DM q s + DM p s * DM q r) / 2) * eh p q r s + (2 * DM p q * DM r s - (DM p s * DM q r + DM p r * DM q s) / 2) * eh p q r s = … + (2 * (DM p q * DM r s * eh p q r s) - DM p r * DM q s * eh p q r s) -/ ring
  rw [e]; simp only [V4,S4,sum_comm (s:=range 12) (t:=range nh),sum_sub_distrib,←mul_sum _ _ (2:ℝ)]
  refine congrArg₂ (fun a b : ℝ => 2*a-b) ?_ ?_ <;>
  (refine req fun p _ => req fun q _ => req fun r _ => req fun s _ => ?_; rw [DM,DM,sum_mul_sum]; simp only [sum_mul]; exact req fun _ _ => req fun _ _ => by ring)
lemma s24 (F : ℕ → Bool → ℝ) : ∑ a : Fin 24, F (a.val%12) (decide (a.val<12))=∑ a ∈ range 12, (F a true+F a false) := by
  rw [←Finset.sum_range fun a => F (a%12) (decide (a<12))]; simp [sum_range_succ]; ring
lemma upper {E} (l : EN+∑ p ∈ range nh, ∑ q ∈ range nh, DM p q*(TT (nb+p) (nb+q)-2*VV (nb+p) (nb+q))+S4 E4<E) : ∃ g, (molecule 24 12 nuclei).IsState g ∧ (molecule 24 12 nuclei).energy g<E := by
  let S (a : Fin 24) := decide (a.val<12)
  let o (a : Fin 24) := orb (a.val%12)
  have N (a) : Nice (o a) := orb_n _
  have O (a b) (h : S a=S b) : ∫ y, o a y*o b y=if a=b then 1 else 0 := (orb_o (by omega) (by omega)).trans (if_congr (by simp [S] at h; omega) rfl rfl)
  have hS (i j : Fin 24) (h : i.val<12 ↔ j.val<12) : S i=S j := decide_eq_decide.2 h
  have s (F : ℕ → Bool → ℝ) : ∑ a : Fin 24, F (a.val%12) (S a)=_ := s24 F
  --> s : ∀ (F : ℕ → Bool → ℝ), ∑ a, F (↑a % 12) (S a) = ∑ a ∈ range 12, (F a true + F a false)
  clear_value S
  have D := Sl_dec S (w:=fun _ => o) fun _ a => (N a).b
  --> D : Dec (Sl S fun x => o)
  have d (i k) : BI (di i k (Sl S fun _ => o)) := by rw [Sl_d S N]; /-> ⊢ BI (Sl S fun l a => if l = i then d1 k (o a) else o a) -/ exact (Sl_dec S fun l a => by split_ifs; exacts [(N a).d k,(N a).b]).bi
  --> d : ∀ (i : Fin 24) (k : Fin 3), BI (di i k (Sl S fun x => o))
  have n := sc1 S N O 0 (fun _ => 1) o fun a b => (((N a).b.mul (N b).b).cm 1).i
  --> n : ∫ (x : Fin 24 → Space), 1 * (Sl S (fun l a => if l = 0 then o a else o a) x * Sl S (fun l a => if l = 0 then o a else o a) x) = ∑ σ ∈ SG S, ∫ (y : Space), 1 * (o (σ 0) y * o (σ 0) y)
  have t (i k) := sc1 S N O i (fun _ => 1) (fun a => d1 k (o a)) fun a b => ((((N a).d k).mul ((N b).d k)).cm 1).i
  --> t : ∀ (i : Fin 24) (k : Fin 3), ∫ (x : Fin 24 → Space), 1 * (Sl S (fun l a => if l = i then d1 k (o a) else o a) x * Sl S (fun l a => if l = i then d1 k (o a) else o a) x) = ∑ σ ∈ SG S, ∫ (y : Space), 1 * (d1 k (o (σ i)) y * d1 k (o (σ i)) y)
  have v (i) (c : Space) := sc1 S N O i (fun y => 1/‖y-c‖) o fun a b => by simpa only [pow_one] using ((N a).b.mul (N b).b).sing 1 (by omega) c
  --> v : ∀ (i : Fin 24) (c : Space), ∫ (x : Fin 24 → Space), 1 / ‖x i - c‖ * (Sl S (fun l a => if l = i then o a else o a) x * Sl S (fun l a => if l = i then o a else o a) x) = ∑ σ ∈ SG S, ∫ (y : Space), 1 / ‖y - c‖ * (o (σ i) y * o (σ i) y)
  simp only [one_mul,ite_self,O _ _ rfl,if_true,sum_const,nsmul_eq_mul,mul_one] at n t v
  --> n : ∫ (x : Fin 24 → Space), Sl S (fun l a => o a) x * Sl S (fun l a => o a) x = ↑(#(SG S))
  --> t : ∀ (i : Fin 24) (k : Fin 3), ∫ (x : Fin 24 → Space), … * … = ∑ x ∈ SG S, ∫ (y : Space), d1 k (o (x i)) y * d1 k (o (x i)) y
  --> v : ∀ (i : Fin 24) (c : Space), ∫ (x : Fin 24 → Space), 1 / ‖x i - c‖ * (Sl S (fun l a => o a) x * Sl S (fun l a => o a) x) = …
  have p : (0:ℝ)<(SG S).card := Nat.cast_pos.2 (card_pos.2 ⟨1,(SG_m S).2 fun _ => rfl⟩)
  refine vari (Sl_sm S N) D d (fun i j h k => Sl_anti S h (hS i j k)) (by simpa only [sq,n] using p) ?_
  --> ⊢ (molecule 24 12 nuclei).energy (Sl S fun x => o) < E * ∫ (x : Fin 24 → Space), Sl S (fun x => o) x ^ 2
  have w := sc3 S N O fun a b c d => v4_hi (a.val%12) (b.val%12) (c.val%12) (d.val%12)
  --> w : 2 * ∑ i, ∑ j < i, ∫ (x : Fin 24 → Space), 1 / ‖x i - x j‖ * (Sl S (fun x => o) x * Sl S (fun x => o) x) = ↑(#(SG S)) * ∑ a, ∑ b, (V4 (↑a % 12) (↑a % 12) (↑b % 12) (↑b % 12) - if S a = S b then V4 (↑a % 12) (↑b % 12) (↑b % 12) (↑a % 12) else 0)
  have s2 (a x) := s fun b y => V4 a a b b-if x=y then V4 a b b a else 0
  --> s2 : ∀ (a : ℕ) (x : Bool), ∑ a_1, (V4 a a (↑a_1 % 12) (↑a_1 % 12) - if x = S a_1 then V4 a (↑a_1 % 12) (↑a_1 % 12) a else 0) = ∑ a_1 ∈ range 12, ((V4 a a a_1 a_1 - if x = true then V4 a a_1 a_1 a else 0) + (V4 a a a_1 a_1 - if x = false then V4 a a_1 a_1 a else 0))
  rw [s fun a x => ∑ b : Fin 24, (V4 a a (b.val%12) (b.val%12)-if x=S b then V4 a (b.val%12) (b.val%12) a else 0)] at w
  --> w : … = ↑(#(SG S)) * ∑ a ∈ range 12, (∑ b, (V4 a a (↑b % 12) (↑b % 12) - if true = S b then V4 a (↑b % 12) (↑b % 12) a else 0) + ∑ b, (V4 a a (↑b % 12) (↑b % 12) - if false = S b then V4 a (↑b % 12) (↑b % 12) a else 0))
  simp only [s2] at w
  --> w : … = ↑(#(SG S)) * ∑ x ∈ range 12, (∑ x_1 ∈ range 12, ((V4 x x x_1 x_1 - if True then V4 x x_1 x_1 x else 0) + (V4 x x x_1 x_1 - if true = false then V4 x x_1 x_1 x else 0)) + ∑ x_1 ∈ range 12, ((V4 x x x_1 x_1 - if false = true then V4 x x_1 x_1 x else 0) + (V4 x x x_1 x_1 - if True then V4 x x_1 x_1 x else 0)))
  simp only [if_true,Bool.true_eq_false,Bool.false_eq_true,if_false,sub_zero,sum_add_distrib,sum_sub_distrib] at w
  --> w : … = ↑(#(SG S)) * (∑ x ∈ range 12, ∑ x_1 ∈ range 12, V4 x x x_1 x_1 - ∑ x ∈ range 12, ∑ x_1 ∈ range 12, V4 x x_1 x_1 x + ∑ x ∈ range 12, ∑ x_1 ∈ range 12, V4 x x x_1 x_1 + (∑ x ∈ range 12, ∑ x_1 ∈ range 12, V4 x x x_1 x_1 + (∑ x ∈ range 12, ∑ x_1 ∈ range 12, V4 x x x_1 x_1 - ∑ x ∈ range 12, ∑ x_1 ∈ range 12, V4 x x_1 x_1 x)))
  have A (M : ℕ → ℕ → ℝ) : ∑ i, ∑ σ ∈ SG S, ∑ p ∈ range nh, ∑ q ∈ range nh, CO ((σ i).val%12) p*CO ((σ i).val%12) q*M p q=(SG S).card*(2*∑ p ∈ range nh, ∑ q ∈ range nh, DM p q*M p q) := by
    rw [av S fun a => ∑ p ∈ range nh, ∑ q ∈ range nh, CO (a.val%12) p*CO (a.val%12) q*M p q,s fun a _ => ∑ p ∈ range nh, ∑ q ∈ range nh, CO a p*CO a q*M p q,sum_add_distrib,dm_s,two_mul]
  rw [en_eq D d,(pot_hi D).e]
  --> ⊢ 1 / 2 * ∑ i, ∑ k, ip (di i k (Sl S fun x => o)) (di i k (Sl S fun x => o)) + (∑ i, ((∑ j < i, ∫ (x : Fin 24 → Space), 1 / ‖x i - x j‖ * (Sl S (fun x => o) x * Sl S (fun x => o) x)) - ∑ A ∈ range 10, ZZ A * ∫ (x : Fin 24 → Space), 1 / ‖x i - pt (nuc A)‖ * (Sl S (fun x => o) x * Sl S (fun x => o) x)) + EN * ip (Sl S fun x => o) (Sl S fun x => o)) < …
  simp only [ip,sq,Sl_d S N,t,v,n,sum_sub_distrib,mul_sum (SG S),sum_comm (s:=(univ : Finset (Fin 3))) (t:=SG S),sum_comm (s:=range 10) (t:=SG S)]
  --> ⊢ (1 / 2 * ∑ x, ∑ y ∈ SG S, ∑ x_1, ∫ (y_1 : Space), d1 x_1 (o (y x)) y_1 * d1 x_1 (o (y x)) y_1) + (((∑ x, ∑ j < x, ∫ (x_1 : Fin 24 → Space), 1 / ‖x_1 x - x_1 j‖ * (Sl S (fun x => o) x_1 * Sl S (fun x => o) x_1)) - ∑ x, ∑ y ∈ SG S, ∑ x_1 ∈ range 10, ZZ x_1 * ∫ (y_1 : Space), 1 / ‖y_1 - pt (nuc x_1)‖ * (o (y x) y_1 * o (y x) y_1)) + EN * ↑(#(SG S))) < E * ↑(#(SG S))
  simp only [o,orb_t,orb_v,A] at w ⊢
  --> w : 2 * ∑ x, ∑ x_1 < x, ∫ (x_2 : Fin 24 → Space), 1 / ‖x_2 x - x_2 x_1‖ * (Sl S (fun x a => orb (↑a % 12)) x_2 * Sl S (fun x a => orb (↑a % 12)) x_2) = …
  --> ⊢ 1 / 2 * (↑(#(SG S)) * (2 * ∑ p ∈ range nh, ∑ q ∈ range nh, DM p q * TT (nb + p) (nb + q))) + ((∑ x, ∑ x_1 < x, ∫ (x_2 : Fin 24 → Space), 1 / ‖x_2 x - x_2 x_1‖ * (Sl S (fun x a => orb (↑a % 12)) x_2 * Sl S (fun x a => orb (↑a % 12)) x_2)) - ↑(#(SG S)) * (2 * ∑ p ∈ range nh, ∑ q ∈ range nh, DM p q * VV (nb + p) (nb + q)) + EN * ↑(#(SG S))) < E * ↑(#(SG S))
  simp only [e4_v,mul_sub,sum_sub_distrib,mul_left_comm (DM _ _) 2,←mul_sum] at l
  --> l : EN + (∑ x ∈ range nh, ∑ x_1 ∈ range nh, DM x x_1 * TT (nb + x) (nb + x_1) - 2 * ∑ i ∈ range nh, ∑ i_1 ∈ range nh, DM i i_1 * VV (nb + i) (nb + i_1)) + (2 * ∑ a ∈ range 12, ∑ b ∈ range 12, V4 a a b b - ∑ a ∈ range 12, ∑ b ∈ range 12, V4 a b b a) < E
  linarith [mul_lt_mul_of_pos_left l p]

end
noncomputable section
open MeasureTheory Numerics Real Function Filter Topology
open Finset hiding max min
set_option maxHeartbeats 1000000
lemma fin [FF] {a b} (l : ∀ f, (molecule 24 12 nuclei).IsState f → a ≤ (molecule 24 12 nuclei).energy f) (u : ∃ g, (molecule 24 12 nuclei).IsState g ∧ (molecule 24 12 nuclei).energy g<b) : Claim a ∧ ¬Claim b := by
  obtain ⟨g,s,h⟩ := u
  --> g : (Fin 24 → Space) → ℝ;  s : (molecule 24 12 nuclei).IsState g
  --> h : (molecule 24 12 nuclei).energy g < b
  have L : a ∈ lowerBounds ((molecule 24 12 nuclei).energy '' {f | (molecule 24 12 nuclei).IsState f}) := by rintro _ ⟨f,k,rfl⟩; /-> f : (Fin 24 → Space) → ℝ;  k : f ∈ {f | (molecule 24 12 nuclei).IsState f}  ⊢ a ≤ (molecule 24 12 nuclei).energy f -/ exact l f k
  exact ⟨le_csInf ⟨_,g,s,rfl⟩ L,not_le.2 ((csInf_le ⟨a,L⟩ ⟨g,s,rfl⟩).trans_lt h)⟩
theorem main : Facts → Claim (-135.394604) ∧ ¬Claim (-120.911452) := by
  intro h
  --> h : Facts
  have : FF := ⟨h⟩
  exact fin (fun f s => le_trans f_low (lower s)) (upper (by rw [←e4_t]; /-> ⊢ EN + ∑ p ∈ range nh, ∑ q ∈ range nh, DM p q * (TT (nb + p) (nb + q) - 2 * VV (nb + p) (nb + q)) + ∑ p ∈ range nh, ∑ r ∈ range (p + 1), wt p r * ∑ q ∈ range (p + 1), wt p q * ∑ s ∈ range (r + 1), wt r s * E4 p q r s < -120.911452 -/ exact f_up))

end
```
